# BeLi₂H₂⁺ near a given geometry: bounds proved in Lean

## Problem

I want rigorous lower and upper bounds on the minimum of the ground-state energy of BeLi₂H₂⁺ (11 electrons), in hartree, over all geometries in which every nucleus is within 0.15 bohr of its position in the Lean file below. The Hamiltonian is the nonrelativistic Coulomb one, with point nuclei clamped at each geometry, and the energy includes their repulsion.

## Result

The exact value is between -37.9113 and -30.5031. The bounds differ by 20% of the size of the lower one.

## The claim in Lean 4

```lean
import Mathlib

open MeasureTheory

abbrev Space := EuclideanSpace ℝ (Fin 3)

/-- `N` quantum particles: their masses, their potential energy, and a condition on their wave function. -/
structure Particles (N : ℕ) where
  mass : Fin N → ℝ
  potential : (Fin N → Space) → ℝ
  Allowed : ((Fin N → Space) → ℝ) → Prop

def Particles.IsState {N : ℕ} (S : Particles N) (ψ : (Fin N → Space) → ℝ) : Prop :=
  ContDiff ℝ (⊤ : ℕ∞) ψ ∧ HasCompactSupport ψ ∧ S.Allowed ψ ∧ ∫ x, ψ x ^ 2 = 1

noncomputable def kinetic {N : ℕ} (mass : Fin N → ℝ) (ψ : (Fin N → Space) → ℝ)
    (x : Fin N → Space) : ℝ :=
  ∑ i, ∑ k, fderiv ℝ ψ x (Pi.single i (EuclideanSpace.single k 1)) ^ 2 / (2 * mass i)

noncomputable def Particles.energy {N : ℕ} (S : Particles N) (ψ : (Fin N → Space) → ℝ) : ℝ :=
  ∫ x, (kinetic S.mass ψ x + S.potential x * ψ x ^ 2)

noncomputable def Particles.groundEnergy {N : ℕ} (S : Particles N) : ℝ :=
  sInf (S.energy '' {ψ | S.IsState ψ})

/-- The Pauli principle for electrons, of which the first `up` have spin up and the rest spin down. -/
def Pauli {N : ℕ} (up : ℕ) (ψ : (Fin N → Space) → ℝ) : Prop :=
  ∀ i j : Fin N, i ≠ j → (i.val < up ↔ j.val < up) → ∀ x, ψ (x ∘ Equiv.swap i j) = -ψ x

/-- The Coulomb energy of electrons at `x`, among nuclei given as (charge, position). -/
noncomputable def coulomb {N : ℕ} (nuclei : List (ℝ × Space)) (x : Fin N → Space) : ℝ :=
  ∑ i, ((∑ j ∈ Finset.Iio i, 1 / ‖x i - x j‖) - (nuclei.map fun n => n.1 / ‖x i - n.2‖).sum)

/-- The Coulomb repulsion of the nuclei, with each pair counted once. -/
noncomputable def nuclearRepulsion : List (ℝ × Space) → ℝ
  | [] => 0
  | n :: rest => (rest.map fun m => n.1 * m.1 / ‖n.2 - m.2‖).sum + nuclearRepulsion rest

/-- `N` electrons, `up` of them with spin up, among fixed nuclei. -/
noncomputable def molecule (N up : ℕ) (nuclei : List (ℝ × Space)) : Particles N where
  mass _ := 1
  potential x := coulomb nuclei x + nuclearRepulsion nuclei
  Allowed := Pauli up

/-- The same particles, with a further condition on their wave function. -/
def Particles.restrict {N : ℕ} (S : Particles N) (P : ((Fin N → Space) → ℝ) → Prop) : Particles N :=
  { S with Allowed := fun ψ => S.Allowed ψ ∧ P ψ }

/-- The same particles, with `V` added to their potential energy. -/
def Particles.perturb {N : ℕ} (S : Particles N) (V : (Fin N → Space) → ℝ) : Particles N :=
  { S with potential := fun x => S.potential x + V x }

/-- The energy levels, by the min-max principle. They are counted from 0, with multiplicity. -/
noncomputable def Particles.level {N : ℕ} (S : Particles N) (k : ℕ) : ℝ :=
  sInf {E | ∃ ψ : Fin (k + 1) → (Fin N → Space) → ℝ, ∀ c : Fin (k + 1) → ℝ, ∑ a, c a ^ 2 = 1 →
    S.IsState (∑ a, c a • ψ a) ∧ S.energy (∑ a, c a • ψ a) ≤ E}

noncomputable def mean {N : ℕ} (f ψ : (Fin N → Space) → ℝ) : ℝ :=
  ∫ x, f x * ψ x ^ 2

/-- The value of `A` in the ground state, or its least value if there are several: the lower limit of
`A ψ` as the energy of `ψ` tends to the lowest. -/
noncomputable def Particles.groundValue {N : ℕ} (S : Particles N) (A : ((Fin N → Space) → ℝ) → ℝ) : ℝ :=
  sSup {a | ∃ ε > 0, ∀ ψ, S.IsState ψ → S.energy ψ ≤ S.groundEnergy + ε → a ≤ A ψ}

/-- The ground-state energy with nuclei of the given charges at `R`. -/
noncomputable def surface (N up : ℕ) {M : ℕ} (charges : Fin M → ℝ) (R : Fin M → Space) : ℝ :=
  (molecule N up (List.ofFn fun a => (charges a, R a))).groundEnergy

noncomputable def energyAt : (Fin 5 → Space) → ℝ :=
  surface 11 6 ![4, 3, 3, 1, 1]

noncomputable def sites : Fin 5 → Space :=
  ![!₂[0, 0, 0.542], !₂[0, 4.444, -0.899], !₂[0, -4.444, -0.899],
    !₂[0, -2.363, 1.612], !₂[0, 2.363, 1.612]]

noncomputable def quantity : ℝ :=
  sInf (energyAt '' {R | ∀ a, ‖R a - sites a‖ ≤ 0.15})

def Claim (bound : ℝ) : Prop :=
  bound ≤ quantity
```

## Numerical facts

These assertions were checked in ball arithmetic. The proof assumes them, as the proposition `Facts` about exact real numbers, with their definitions in the namespace `Numerics`. A body of `...` stands for an array in the certificate.

```python
# Left out here: 69 repetitive lines, which define qm_gauss_derivative, qm_gauss_coefficient, qm_boys_down, qm_hermite_coulomb, qm_expansion, qm_product, qm_overlap, qm_slopes, qm_triple, ZZ, ty, SS.

def sl(a: Nat, i: Nat) -> Real: ...
def zz(a: Nat) -> Real: ...
def qq(a: Nat, i: Nat) -> Real: ...
def vs(a: Nat) -> Real: ...
def ws(a: Nat) -> Real: ...
def ep(a: Nat, b: Nat) -> Real: ...
def lev(a: Nat) -> Nat: ...
def tby(a: Nat, b: Nat, k: Nat) -> Nat: ...
def tr(k: Nat, a: Nat) -> Nat:
    v = tby(k,0,a)+256*tby(k,1,a)+65536*tby(k,2,a)
    return v if v < 8388608 else a-(v-8388608)
def root() -> Nat: ...
def rho() -> Real: ...
@table(65537)
def tt(i: Nat) -> Real:
    return 0.7*(exp(real(i)/16000)-1)
@table(6,48001)
def sA(a: Nat, i: Nat) -> Real:
    return 0 if i == 0 else sA(a,i-1)+sl(a,47999-(i-1))*tt(48000-(i-1))
@table(6,48001)
def sB(a: Nat, i: Nat) -> Real:
    return 0 if i == 0 else sB(a,i-1)+sl(a,47999-(i-1))
def sof(w: Real, r: Real) -> Real:
    return erf(1/sqrt(w)*r)/r
@table(65536,32,10)
def PP(i: Nat, j: Nat, k: Nat) -> Real:
    return sof(ws(j)+vs(k),tt(i+1))
@table(3,65536)
def c2(a: Nat, i: Nat) -> Real:
    return max((sA(a+3,48000-i)-sB(a+3,48000-i)*tt(i))**2,(sA(a+3,48000-i)-sB(a+3,48000-i)*tt(i+1))**2)
def alp(a: Nat, i: Nat) -> Real:
    return sA(a,48000-i)+zz(a)*sA(a+3,48000-i)**2-ZZ(a)
def ke(a: Nat, i: Nat) -> Real:
    return (sA(a,47999-i)-sB(a,47999-i)*tt(i+1))+(sA(a+3,47999-i)-sB(a+3,47999-i)*tt(i+1))*sB(a+3,48000-i)
def kb(a: Nat, i: Nat, r: Real) -> Real:
    return (sA(a,48000-i)+sA(a+3,48000-i)*sB(a+3,48000-i))-(sB(a,48000-i)+sB(a+3,48000-i)**2)*r
@table(3,65536)
def fb(a: Nat, i: Nat) -> Real:
    d = sB(a+3,48000-i)
    return (alp(a,i)/tt(i+1) if 0 <= alp(a,i) else alp(a,i)/tt(i))-1.5*sB(a,48000-i)-2*zz(a)*sA(a+3,48000-i)*d+zz(a)*d**2*tt(i)-zz(a)**2/8*c2(a,i)-d**2/2
@table(3,37,65536)
def base(a: Nat, e: Nat, i: Nat) -> Real:
    return tt(i) if e == 0 else -tt(i+1) if e == 1 else min(kb(a,i,tt(i)),ke(a,i)) if e == 2 else -max(kb(a,i,tt(i)),kb(a,i,tt(i+1))) if e == 3 else -c2(a,i) if e == 4 else fb(a,i)+sum(qq(a,k)*PP(i,e-5,k) for k in range(10))
def rm(a: Nat, e: Nat, l: Nat, v: Nat) -> Real:
    return base(a,e,v-65536) if l == 0 else min(rm(a,e,l-1,2*v),rm(a,e,l-1,2*v+1))
@table(3,131072,37)
def MM(a: Nat, v: Nat, e: Nat) -> Real:
    return rm(a,e,lev(v),v)
@table(5,5)
def DD(a: Nat, b: Nat) -> Real:
    return 0 if a == b else sqrt(sum((SS(a,k)-SS(b,k))**2 for k in range(3)))
@table(32)
def se(j: Nat) -> Real:
    return 1/sqrt(2*pi*ws(j))
def cu(n: Real, l: Real, h: Real) -> Real:
    return n/h if n <= 0 else 1 if l <= n else n/l
def crs(a: Nat, b: Nat, u: Nat, v: Nat) -> Real:
    c = cu(MM(ty(a),u,1)**2+MM(ty(b),v,1)**2-(DD(a,b)-0.3)**2,2*(MM(ty(a),u,0)*MM(ty(b),v,0)),2*(MM(ty(a),u,1)*MM(ty(b),v,1)))
    return max(MM(ty(a),u,2)*MM(ty(b),v,2)*c,MM(ty(a),u,3)*MM(ty(b),v,3)*c)
def sel(v0: Nat, v1: Nat, v2: Nat, v3: Nat, v4: Nat, a: Nat) -> Nat:
    return v0 if a == 0 else v1 if a == 1 else v2 if a == 2 else v3 if a == 3 else v4
def ch(d: Nat, s: Nat, a: Nat, v: Nat) -> Nat:
    return 2*v+s if a == d else v
def leaf(j: Nat, v0: Nat, v1: Nat, v2: Nat, v3: Nat, v4: Nat) -> Nat:
    w = 1+sum(MM(ty(a),sel(v0,v1,v2,v3,v4,a),4) for a in range(5))
    return 1 if j < 32 and all(0 <= MM(ty(a),sel(v0,v1,v2,v3,v4,a),0) and 0 <= MM(ty(a),sel(v0,v1,v2,v3,v4,a),2) for a in range(5)) and 0 < w and sum(MM(ty(a),sel(v0,v1,v2,v3,v4,a),3)**2/2+sum(crs(a,b,sel(v0,v1,v2,v3,v4,a),sel(v0,v1,v2,v3,v4,b)) for b in range(a)) for a in range(5)) <= w*(sum(MM(ty(a),sel(v0,v1,v2,v3,v4,a),j+5) for a in range(5))-se(j)-rho()) else 0
def infe(v0: Nat, v1: Nat, v2: Nat, v3: Nat, v4: Nat) -> Nat:
    return 0 if sum((0 if DD(a,b)-0.3 <= -MM(ty(a),sel(v0,v1,v2,v3,v4,a),1)-MM(ty(b),sel(v0,v1,v2,v3,v4,b),1) and MM(ty(a),sel(v0,v1,v2,v3,v4,a),0)+MM(ty(b),sel(v0,v1,v2,v3,v4,b),1) <= DD(a,b)+0.3 and MM(ty(b),sel(v0,v1,v2,v3,v4,b),0)+MM(ty(a),sel(v0,v1,v2,v3,v4,a),1) <= DD(a,b)+0.3 else 1) for a in range(5) for b in range(a)) == 0 else 1
def walk(f: Nat, s: Nat, p: Nat, v0: Nat, v1: Nat, v2: Nat, v3: Nat, v4: Nat) -> Nat:
    return 0 if f == 0 else leaf(tr(1,p),v0,v1,v2,v3,v4) if tr(0,p) == 5 else infe(v0,v1,v2,v3,v4) if tr(0,p) == 6 else 1 if lev(sel(v0,v1,v2,v3,v4,tr(0,p))) == lev(2*sel(v0,v1,v2,v3,v4,tr(0,p)))+1 and lev(2*sel(v0,v1,v2,v3,v4,tr(0,p))+1) == lev(2*sel(v0,v1,v2,v3,v4,tr(0,p))) and (1 if 78 < f and s%2 == 1 else walk(f-1,s//2,tr(1,p),ch(tr(0,p),0,0,v0),ch(tr(0,p),0,1,v1),ch(tr(0,p),0,2,v2),ch(tr(0,p),0,3,v3),ch(tr(0,p),0,4,v4))) == 1 and (1 if 78 < f and s%2 == 0 else walk(f-1,s//2,tr(2,p),ch(tr(0,p),1,0,v0),ch(tr(0,p),1,1,v1),ch(tr(0,p),1,2,v2),ch(tr(0,p),1,3,v3),ch(tr(0,p),1,4,v4))) == 1 else 0
def anti(z: Real, r: Real) -> Real:
    return -(exp(-z*r)**2*(r**2/(2*z)+r/(2*z**2)+1/(4*z**3)))
def trc(a: Nat) -> Real:
    return sum(c2(a,i)*(anti(zz(a),tt(i+1))-anti(zz(a),tt(i))) for i in range(48000))
def lowv() -> Real: ...
assert all(0 < zz(a) and 0 <= alp(a,0) and all(0 <= qq(a,k) for k in range(10)) for a in range(3))
assert all(0 < vs(k) for k in range(10))
assert all(0 < ws(k) for k in range(32))
assert rho()+se(31) <= -0.5
assert lev(1) == 16
assert all(walk(100,s,root(),1,1,1,1,1) == 1 for s in range(4194304))
assert all(1 < DD(a,b) and DD(a,b) < 9 and all(ep(a,b) <= ZZ(ty(a))*ZZ(ty(b))/(DD(a,b)-0.3+(real(i)+1)/5000)-sum(qq(ty(a),k)*sof(vs(k)+vs(l),DD(a,b)-0.3+real(i)/5000)*qq(ty(b),l) for k in range(10) for l in range(10)) for i in range(3001)) for a in range(5) for b in range(a))
assert lowv() <= show(11*rho()+sum(sum(ep(a,b) for b in range(a))-sum(qq(ty(a),k)*(2*(1/sqrt(vs(k)+vs(l)))/sqrt(pi))*qq(ty(a),l) for k in range(10) for l in range(10))/2 for a in range(5))-2*sum(3*zz(ty(a))**5/(8*pi)*(4*pi*trc(ty(a))) for a in range(5)))

def al(p: Nat) -> Real: ...
def ce(p: Nat, k: Nat) -> Real: ...
def XX(p: Nat, k: Nat) -> Real: ...
def CC(s: Nat, i: Nat, p: Nat) -> Real: ...
def upv() -> Real: ...
@table(68,68)
def ov(p: Nat, q: Nat) -> Real:
    return prod(qm_overlap(al(p),ce(p,k),0,al(q),ce(q,k),0) for k in range(3))
@table(68,68)
def pf(p: Nat, q: Nat) -> Real:
    return prod(qm_product(al(p),ce(p,k),0,al(q),ce(q,k),0,0) for k in range(3))
@table(68,68,3)
def pc(p: Nat, q: Nat, k: Nat) -> Real:
    return (al(p)*ce(p,k)+al(q)*ce(q,k))/(al(p)+al(q))
def kin(p: Nat, q: Nat, k: Nat) -> Real:
    return prod(qm_slopes(al(p),ce(p,j),0,al(q),ce(q,j),0) if j == k else qm_overlap(al(p),ce(p,j),0,al(q),ce(q,j),0) for j in range(3))
def att(p: Nat, q: Nat, a: Nat) -> Real:
    return 2*pi/(al(p)+al(q))*(pf(p,q)*boys(0,(al(p)+al(q))*sum((pc(p,q,k)-XX(a,k))**2 for k in range(3))))
def eri(p: Nat, q: Nat, r: Nat, s: Nat) -> Real:
    a = al(p)+al(q)
    b = al(r)+al(s)
    return 2*pi**2*sqrt(pi/(a+b))/(a*b)*(pf(p,q)*pf(r,s)*boys(0,a*b/(a+b)*sum((pc(p,q,k)-pc(r,s,k))**2 for k in range(3))))
@table(6,6)
def W0(i: Nat, j: Nat) -> Real:
    return sum(CC(0,j,p)*sum(ov(p,q)*CC(0,i,q) for q in range(68)) for p in range(68))-sum(W0(k,j)*W0(k,i)/W0(k,k) for k in range(i))
@table(6,68)
def U0(i: Nat, p: Nat) -> Real:
    return (CC(0,i,p)-sum(W0(k,i)/sqrt(W0(k,k))*U0(k,p) for k in range(i)))/sqrt(W0(i,i))
@table(68,68)
def P0(p: Nat, q: Nat) -> Real:
    return sum(U0(i,p)*U0(i,q) for i in range(6))
assert all(0 < W0(i,i) for i in range(6))
@table(5,5)
def W1(i: Nat, j: Nat) -> Real:
    return sum(CC(1,j,p)*sum(ov(p,q)*CC(1,i,q) for q in range(68)) for p in range(68))-sum(W1(k,j)*W1(k,i)/W1(k,k) for k in range(i))
@table(5,68)
def U1(i: Nat, p: Nat) -> Real:
    return (CC(1,i,p)-sum(W1(k,i)/sqrt(W1(k,k))*U1(k,p) for k in range(i)))/sqrt(W1(i,i))
@table(68,68)
def P1(p: Nat, q: Nat) -> Real:
    return sum(U1(i,p)*U1(i,q) for i in range(5))
assert all(0 < W1(i,i) for i in range(5))
assert all(0 < al(p) for p in range(68))
assert all(sqrt(sum((XX(a,k)-SS(a,k))**2 for k in range(3))) <= 0.15 for a in range(5))
assert show(sum(ZZ(ty(a))*ZZ(ty(b))/sqrt(sum((XX(a,k)-XX(b,k))**2 for k in range(3))) for a in range(5) for b in range(a))+sum((P0(p,q)+P1(p,q))*(sum(kin(p,q,k) for k in range(3))/2-sum(ZZ(ty(a))*att(p,q,a) for a in range(5))) for p in range(68) for q in range(68))+sum(((P0(p,q)+P1(p,q))*(P0(r,s)+P1(r,s))-P0(p,s)*P0(q,r)-P1(p,s)*P1(q,r))*eri(p,q,r,s) for p in range(68) for q in range(68) for r in range(68) for s in range(68))/2) < upv()

assert -37.9113 <= lowv() and upv() <= -30.5031
```

The certificate's arrays, by value or by size: tby: 3 × 3 × 5813325; root = 5813324; rho = -0.747; lowv = -37.91125; upv = -30.50311; sl: 6 × 65536; zz = [3.6428831602831404, 2.7435078511192477, 1.2135874575299288]; qq: 3 × 10; vs: 10; ws: 32; ep: 5 × 5; lev: 131072; al: 68; ce: 68 × 3; XX: 5 × 3; CC: 2 × 6 × 68.

The calls to `show` printed:

```text
[-37.90911974797859220218437 +/- 5.55e-25]
[-30.50313993322816352925935 +/- 2.92e-24]
```

## Proof

Comments that start with `-->` or `/->` are Lean's own output: what is new in the first goal and its hypotheses before the next tactic, apart from very long entries. In them, … is a subterm that hasn't changed since that goal or hypothesis was last shown.

```lean
-- Left out here: 1311 repetitive declarations (Config, unit, unitOf, …, hylleraas).
section
open QM Numerics Finset Real
noncomputable section
lemma gapT {z : ℝ} (hz : 0<z) (c : Space) {f : Space → ℝ} (hf : Trial f) :
    -z^2/8*(∫ x, f x^2)-3*z^5/(8*π)*(∫ x, Real.exp (-z*‖x-c‖)*f x)^2 ≤ form₁ (fun x => -z/‖x-c‖) f f := by
  obtain ⟨F,h⟩ := hf.exists_approximates
  --> F : ℕ → Space → ℝ;  h : Approximates F f
  exact le_of_tendsto_of_tendsto' ((h.value.sq.integral.const_mul _).sub (((h.value.integral_mul (V := fun x => Real.exp (-z*‖x-c‖)) (by fun_prop (disch := positivity))).pow 2).const_mul _)) (h.tendsto_form₁ h (by fun_prop)) fun n => hydrogen_gap hz c (h.test n)
end
end

-- Module A
section
open QM Numerics Finset Real
noncomputable section
lemma nsq (x y : Space) : ‖x-y‖^2 = ∑ k, (x k-y k)^2 := by simp [EuclideanSpace.norm_sq_eq]
def nv (R x : Space) (k : Fin 3) : ℝ := (x k-R k)/‖x-R‖
lemma nv1 {R x : Space} (h : x ≠ R) : ∑ k, nv R x k^2 = 1 := by
  simp only [nv,div_pow,← sum_div,← nsq]; simp [sub_eq_zero,h]
lemma nv2 {R S x : Space} (h : x ≠ R) (g : x ≠ S) : (∑ k, nv R x k*nv S x k)*(2*(‖x-R‖*‖x-S‖)) = ‖x-R‖^2+‖x-S‖^2-‖R-S‖^2 := by
  have := norm_sub_pos_iff.2 h
  --> this : 0 < ‖x - R‖
  have := norm_sub_pos_iff.2 g
  --> this : 0 < ‖x - S‖
  simp only [nsq,nv,Fin.sum_univ_three]; field_simp; /-> ⊢ ((x.ofLp 0 - R.ofLp 0) * (x.ofLp 0 - S.ofLp 0) + (x.ofLp 1 - R.ofLp 1) * (x.ofLp 1 - S.ofLp 1) + (x.ofLp 2 - R.ofLp 2) * (x.ofLp 2 - S.ofLp 2)) * 2 = (x.ofLp 0 - R.ofLp 0) ^ 2 + (x.ofLp 1 - R.ofLp 1) ^ 2 + (x.ofLp 2 - R.ofLp 2) ^ 2 + ((x.ofLp 0 - S.ofLp 0) ^ 2 + (x.ofLp 1 - S.ofLp 1) ^ 2 + (x.ofLp 2 - S.ofLp 2) ^ 2) - ((R.ofLp 0 - S.ofLp 0) ^ 2 + (R.ofLp 1 - S.ofLp 1) ^ 2 + (R.ofLp 2 - S.ofLp 2) ^ 2) -/ ring
lemma atom {c g c' g' : ℝ → ℝ} (R : Space) {z : ℝ} (hz : 0<z) {u : Space → ℝ} (hu : Test u)
    (hc : Tempered fun x : Space => c ‖x-R‖) (hg : Tempered fun x : Space => g ‖x-R‖)
    (hs : Slow fun x : Space => g' ‖x-R‖) (cg : Continuous g) {C : Set ℝ} (hC : C.Countable)
    (dc : ∀ r, r ∉ C → HasDerivAt c (c' r) r) (dg : ∀ r, r ∉ C → HasDerivAt g (g' r) r) :
    ∃ J : Space → ℝ, Integrable J ∧ -(3*z^5/(8*π)*(∫ x, (Real.exp (-z*‖x-R‖)*c ‖x-R‖)*u x)^2) ≤ ∫ x, J x ∧
    ∀ᵐ x, J x = c ‖x-R‖^2*(gradSq u x/2) - (c ‖x-R‖^2*(z/‖x-R‖-z^2/8)+g' ‖x-R‖/2+g ‖x-R‖/‖x-R‖-c' ‖x-R‖^2/2)*u x^2
      - ∑ k, ((g ‖x-R‖-c ‖x-R‖*c' ‖x-R‖)*nv R x k)*(u x*pd (unit k) u x) := by
  have w := WeakDeriv.radial R hC cg.continuousOn (fun r _ => dg r) (hg.slow.div_weight (by fun_prop)) hs.weight
  --> w : ∀ (k : Fin 3), WeakDeriv (unit k) (fun x => g ‖x - R‖ / ‖x - R‖ * (x - R).ofLp k) fun x => g ‖x - R‖ / ‖x - R‖ + (g' ‖x - R‖ - g ‖x - R‖ / ‖x - R‖) * ((x - R).ofLp k / ‖x - R‖) ^ 2
  have t : Test fun x => u x*u x := by fun_prop
  have key {F F' : Space → ℝ} {v} (w : WeakDeriv v F F') : ∃ D : Space → ℝ, Integrable D ∧ ∫ x, D x = 0 ∧ ∀ x, D x = F x*pd v (fun x => u x*u x) x+F' x*(u x*u x) := by
    have := w.weight
    --> this : Weight F
    have := w.weight'
    --> this : Weight F'
    refine ⟨_,?_,?_,fun _ => rfl⟩
    --> ⊢ Integrable (fun x => F x * pd v (fun x => u x * u x) x + F' x * (u x * u x)) volume
    · fun_prop
    --> ⊢ ∫ (x : Space), F x * pd v (fun x => u x * u x) x + F' x * (u x * u x) = 0
    rw [integral_add (by fun_prop) (by fun_prop),w.by_parts _ t]; /-> ⊢ (-∫ (x : Space), F' x * (u x * u x)) + ∫ (a : Space), F' a * (u a * u a) = 0 -/ ring
  choose D i0 z0 e0 using fun k => key (w k)
  --> D : Fin 3 → Space → ℝ;  i0 : ∀ (k : Fin 3), Integrable (D k) volume
  --> z0 : ∀ (k : Fin 3), ∫ (x : Space), D k x = 0
  --> e0 : ∀ (k : Fin 3) (x : Space), D k x = g ‖x - R‖ / ‖x - R‖ * (x - R).ofLp k * pd (unit k) (fun x => u x * u x) x + (g ‖x - R‖ / ‖x - R‖ + (g' ‖x - R‖ - g ‖x - R‖ / ‖x - R‖) * ((x - R).ofLp k / ‖x - R‖) ^ 2) * (u x * u x)
  obtain ⟨f,ef⟩ : ∃ f : Space → ℝ, f = fun x => c ‖x-R‖*u x := ⟨_,rfl⟩
  have hf : Trial f := ef ▸ (show ∀ p : Space → ℝ, Tempered p → Trial fun x => p x*u x from fun p hp => by fun_prop) _ hc
  have gap := gapT hz R hf
  --> gap : (-z ^ 2 / 8 * ∫ (x : Space), f x ^ 2) - 3 * z ^ 5 / (8 * π) * (∫ (x : Space), rexp (-z * ‖x - R‖) * f x) ^ 2 ≤ form₁ (fun x => -z / ‖x - R‖) f f
  rw [form₁_self (by fun_prop) hf] at gap
  --> gap : … ≤ (∫ (x : Space), gradSq f x) / 2 + ∫ (x : Space), -z / ‖x - R‖ * f x ^ 2
  have i1 : Integrable fun x => gradSq f x/2+ -z/‖x-R‖*f x^2+z^2/8*f x^2 := by fun_prop
  have i2 := (integrable_finsetSum univ fun k _ => i0 k).div_const 2
  --> i2 : Integrable (fun x => (∑ i, D i x) / 2) volume
  refine ⟨fun x => (gradSq f x/2+ -z/‖x-R‖*f x^2+z^2/8*f x^2)-(∑ k, D k x)/2,i1.sub i2,?_,?_⟩
  --> ⊢ … ≤ ∫ (x : Space), (fun x => gradSq f x / 2 + -z / ‖x - R‖ * f x ^ 2 + z ^ 2 / 8 * f x ^ 2 - (∑ k, D k x) / 2) x
  · rw [integral_sub i1 i2,integral_div,integral_finsetSum _ fun k _ => i0 k,integral_add (by fun_prop) (by fun_prop),integral_add (by fun_prop) (by fun_prop),integral_div,integral_const_mul]
    --> ⊢ … ≤ (((∫ (a : Space), gradSq f a) / 2 + ∫ (a : Space), -z / ‖a - R‖ * f a ^ 2) + z ^ 2 / 8 * ∫ (a : Space), f a ^ 2) - (∑ i, ∫ (a : Space), D i a ∂volume) / 2
    have : ∫ x, (Real.exp (-z*‖x-R‖)*c ‖x-R‖)*u x = ∫ x, Real.exp (-z*‖x-R‖)*f x := by simp only [ef,mul_assoc]
    simp only [this,z0,sum_const_zero]; /-> ⊢ -(3 * z ^ 5 / (8 * π) * (∫ (x : Space), rexp (-z * ‖x - R‖) * f x) ^ 2) ≤ … - 0 / 2 -/ linarith
  --> ⊢ ∀ᵐ (x : Space), (fun x => gradSq f x / 2 + -z / ‖x - R‖ * f x ^ 2 + z ^ 2 / 8 * f x ^ 2 - (∑ k, D k x) / 2) x = …
  have ae : ∀ᵐ x : Space, ∀ r ∈ C, x ∉ Metric.sphere R r := (ae_ball_iff hC).2 fun r _ => measure_eq_zero_iff_ae_notMem.1 (Measure.addHaar_sphere _ _ _)
  filter_upwards [ae,volume.ae_ne R] with x h1 h2
  --> x : Space;  h1 : ∀ r ∈ C, x ∉ Metric.sphere R r;  h2 : x ≠ R
  --> ⊢ gradSq f x / 2 + -z / ‖x - R‖ * f x ^ 2 + z ^ 2 / 8 * f x ^ 2 - (∑ k, D k x) / 2 = c ‖x - R‖ ^ 2 * (gradSq u x / 2) - (c ‖x - R‖ ^ 2 * (z / ‖x - R‖ - z ^ 2 / 8) + g' ‖x - R‖ / 2 + g ‖x - R‖ / ‖x - R‖ - c' ‖x - R‖ ^ 2 / 2) * u x ^ 2 - ∑ k, (g ‖x - R‖ - c ‖x - R‖ * c' ‖x - R‖) * nv R x k * (u x * pd (unit k) u x)
  have d := dc ‖x-R‖ fun h => h1 _ h (by simp)
  --> d : HasDerivAt c (c' ‖x - R‖) ‖x - R‖
  have dn : DifferentiableAt ℝ (fun x : Space => ‖x-R‖) x := DifferentiableAt.norm ℝ (by fun_prop) (sub_ne_zero.2 h2)
  have du : DifferentiableAt ℝ u x := hu.smooth.differentiable (by simp) x
  have p k : pd (unit k) f x = c' ‖x-R‖*nv R x k*u x+c ‖x-R‖*pd (unit k) u x := by
    rw [ef,pd_mul (f := fun x => c ‖x-R‖) (d.differentiableAt.comp x dn) du,pd_comp (f := fun x => ‖x-R‖) d dn,pd_norm k h2,nv]
  have n := nv1 h2
  --> n : ∑ k, nv R x k ^ 2 = 1
  simp only [gradSq,p,e0,pd_mul du du]
  --> ⊢ (∑ x_1, (c' ‖x - R‖ * nv R x x_1 * u x + c ‖x - R‖ * pd (unit x_1) u x) ^ 2) / 2 + -z / ‖x - R‖ * f x ^ 2 + z ^ 2 / 8 * f x ^ 2 - (∑ x_1, (g ‖x - R‖ / ‖x - R‖ * (x - R).ofLp x_1 * (pd (unit x_1) u x * u x + u x * pd (unit x_1) u x) + (g ‖x - R‖ / ‖x - R‖ + (g' ‖x - R‖ - g ‖x - R‖ / ‖x - R‖) * ((x - R).ofLp x_1 / ‖x - R‖) ^ 2) * (u x * u x))) / 2 = c ‖x - R‖ ^ 2 * ((∑ k, pd (unit k) u x ^ 2) / 2) - … - …
  simp only [ef,nv,Fin.sum_univ_three,PiLp.sub_apply] at n ⊢
  --> n : ((x.ofLp 0 - R.ofLp 0) / ‖x - R‖) ^ 2 + ((x.ofLp 1 - R.ofLp 1) / ‖x - R‖) ^ 2 + ((x.ofLp 2 - R.ofLp 2) / ‖x - R‖) ^ 2 = 1
  --> ⊢ (long)
  linear_combination (c' ‖x-R‖^2-g' ‖x-R‖+g ‖x-R‖/‖x-R‖)*u x^2/2*n
end
end

-- Module N
section

end

-- Module LN
def LN.Facts : Prop :=
  (∀ «a» : ℕ, «a» < (3 : ℕ) → (((0 : ℝ) < (Numerics.«zz» «a»)) ∧ (((0 : ℝ) ≤ (Numerics.«alp» «a» (0 : ℕ))) ∧ (∀ «k» : ℕ, «k» < (10 : ℕ) → ((0 : ℝ) ≤ (Numerics.«qq» «a» «k»)))))) ∧
  (∀ «k» : ℕ, «k» < (10 : ℕ) → ((0 : ℝ) < (Numerics.«vs» «k»))) ∧
  (∀ «k» : ℕ, «k» < (32 : ℕ) → … (the rest restates the numerics in Lean)
section

end

-- Module B
section
open QM Numerics Finset Real
noncomputable section
lemma ttm : StrictMono tt := by
  intro a b h; unfold tt; /-> a b : ℕ;  h : a < b  ⊢ 0.7 * (rexp (↑a / 16000) - 1) < 0.7 * (rexp (↑b / 16000) - 1) -/ gcongr
lemma tt0 : tt 0 = 0 := by simp [tt]
lemma ttn (i) : 0 ≤ tt i := tt0 ▸ ttm.monotone (Nat.zero_le i)
lemma ttp (i) : 0 < tt (i+1) := tt0 ▸ ttm (Nat.succ_pos i)
lemma bin {r : ℝ} (h : 0≤ r) (n) (g : r<tt n) : ∃ i<n, tt i≤ r ∧ r<tt (i+1) := by
  induction n with
  --> g : r < tt 0  ⊢ ∃ i < 0, tt i ≤ r ∧ r < tt (i + 1)
  | zero => linarith [tt0]
  | succ n ih =>
    --> ih : r < tt n → ∃ i < n, tt i ≤ r ∧ r < tt (i + 1);  g : r < tt (n + 1)
    --> ⊢ ∃ i < n + 1, tt i ≤ r ∧ r < tt (i + 1)
    by_cases k : r<tt n
    --> k : r < tt n
    · obtain ⟨i,a,b⟩ := ih k; /-> i : ℕ;  a : i < n;  b : tt i ≤ r ∧ r < tt (i + 1) -/ exact ⟨i,by omega,b⟩
    --> k : ¬r < tt n
    · exact ⟨n,by omega,not_lt.1 k,g⟩
@[irreducible] def G (a : ℕ) (r : ℝ) := ∑ j ∈ range 48000, sl a (47999-j)*max (tt (48000-j)-r) 0
@[irreducible] def G' (a : ℕ) (r : ℝ) := ∑ j ∈ range 48000, sl a (47999-j)*(if r<tt (48000-j) then -1 else 0)
@[fun_prop] lemma Gc (a) : Continuous (G a) := by unfold G; /-> ⊢ Continuous fun r => ∑ j ∈ range 48000, sl a (47999 - j) * max (tt (48000 - j) - r) 0 -/ exact continuous_finsetSum _ fun j _ => continuous_const.mul ((continuous_const.sub continuous_id).max continuous_const)
lemma Gt (a) (R : Space) : Tempered fun x : Space => G a ‖x-R‖ := by unfold G; /-> ⊢ Tempered fun x => ∑ j ∈ range 48000, sl a (47999 - j) * max (tt (48000 - j) - ‖x - R‖) 0 -/ fun_prop
lemma Gs (a) (R : Space) : Slow fun x : Space => G' a ‖x-R‖ := by
  unfold G'
  --> ⊢ Slow fun x => ∑ j ∈ range 48000, sl a (47999 - j) * if ‖x - R‖ < tt (48000 - j) then -1 else 0
  refine Slow.sum _ fun j _ => Slow.const_mul (Slow.of_bounded (Measurable.ite (measurableSet_lt (by fun_prop) measurable_const) measurable_const measurable_const) 1 fun x => ?_) _
  --> j : ℕ;  x✝ : j ∈ range 48000;  x : Space  ⊢ |if ‖x - R‖ < tt (48000 - j) then -1 else 0| ≤ 1
  split_ifs <;> simp
lemma Gd (a r) (h : r ∉ Set.range tt) : HasDerivAt (G a) (G' a r) r := by
  unfold G G'
  --> ⊢ HasDerivAt (fun r => ∑ j ∈ range 48000, sl a (47999 - j) * max (tt (48000 - j) - r) 0) (∑ j ∈ range 48000, sl a (47999 - j) * if r < tt (48000 - j) then -1 else 0) r
  refine HasDerivAt.fun_sum fun j _ => HasDerivAt.const_mul _ ?_
  --> j : ℕ;  x✝ : j ∈ range 48000
  --> ⊢ HasDerivAt (fun r => max (tt (48000 - j) - r) 0) (if r < tt (48000 - j) then -1 else 0) r
  have : tt (48000-j) ≠ r := fun e => h ⟨_,e⟩
  generalize tt (48000-j) = t at *
  --> t : ℝ;  this : t ≠ r  ⊢ HasDerivAt (fun r => max (t - r) 0) (if r < t then -1 else 0) r
  split_ifs with k
  --> k : r < t  ⊢ HasDerivAt (fun r => max (t - r) 0) (-1) r
  · apply ((hasDerivAt_id' r).const_sub t).congr_of_eventuallyEq
    --> ⊢ (fun r => max (t - r) 0) =ᶠ[nhds r] fun x => t - x
    filter_upwards [gt_mem_nhds k] with y hy using max_eq_left (by linarith)
  --> k : ¬r < t  ⊢ HasDerivAt (fun r => max (t - r) 0) 0 r
  · apply (hasDerivAt_const r (0:ℝ)).congr_of_eventuallyEq
    --> ⊢ (fun r => max (t - r) 0) =ᶠ[nhds r] fun x => 0
    filter_upwards [lt_mem_nhds (lt_of_le_of_ne (not_lt.1 k) this)] with y hy using max_eq_right (by linarith)
lemma Gp (a m r n) (h : ∀ j<n, r<tt (48000-j) ↔ j< m) :
    ∑ j ∈ range n, sl a (47999-j)*max (tt (48000-j)-r) 0 = sA a (min n m)-sB a (min n m)*r ∧
    ∑ j ∈ range n, sl a (47999-j)*(if r<tt (48000-j) then -1 else 0) = -sB a (min n m) := by
  induction n with
  --> h : ∀ j < 0, r < tt (48000 - j) ↔ j < m
  --> ⊢ ∑ j ∈ range 0, … = sA a (min 0 m) - sB a (min 0 m) * r ∧ (∑ j ∈ range 0, …) = -sB a (min 0 m)
  | zero => rw [sA,sB]; /-> ⊢ … = (if min 0 m = 0 then 0 else sA a (min 0 m - 1) + sl a (47999 - (min 0 m - 1)) * tt (48000 - (min 0 m - 1))) - (if min 0 m = 0 then 0 else sB a (min 0 m - 1) + sl a (47999 - (min 0 m - 1))) * r ∧ … = -if min 0 m = 0 then 0 else sB a (min 0 m - 1) + sl a (47999 - (min 0 m - 1)) -/ simp
  | succ n ih =>
    --> ih : (∀ j < n, r < tt (48000 - j) ↔ j < m) → ∑ j ∈ range n, sl a (47999 - j) * max (tt (48000 - j) - r) 0 = sA a (min n m) - sB a (min n m) * r ∧ (∑ j ∈ range n, sl a (47999 - j) * if r < tt (48000 - j) then -1 else 0) = -sB a (min n m)
    --> h : ∀ j < n + 1, r < tt (48000 - j) ↔ j < m
    --> ⊢ ∑ j ∈ range (n + 1), … = sA a (min (n + 1) m) - sB a (min (n + 1) m) * r ∧ (∑ j ∈ range (n + 1), …) = -sB a (min (n + 1) m)
    obtain ⟨p,q⟩ := ih fun j k => h j (by omega)
    --> p : ∑ j ∈ range n, sl a (47999 - j) * max (tt (48000 - j) - r) 0 = sA a (min n m) - sB a (min n m) * r
    --> q : (∑ j ∈ range n, sl a (47999 - j) * if r < tt (48000 - j) then -1 else 0) = -sB a (min n m)
    have h := h n (by omega)
    --> h : r < tt (48000 - n) ↔ n < m
    rw [sum_range_succ,sum_range_succ,p,q]
    --> ⊢ sA a (min n m) - sB a (min n m) * r + sl a (47999 - n) * max (tt (48000 - n) - r) 0 = … ∧ (-sB a (min n m) + sl a (47999 - n) * if r < tt (48000 - n) then -1 else 0) = -sB a (min (n + 1) m)
    by_cases k : n< m
    --> k : n < m
    · rw [min_eq_left k.le,min_eq_left (show n+1≤ m from k),sA.eq_1 a (n+1),sB.eq_1 a (n+1),if_pos (h.2 k),max_eq_left (sub_pos.2 (h.2 k)).le]
      --> ⊢ sA a n - sB a n * r + sl a (47999 - n) * (tt (48000 - n) - r) = (if n + 1 = 0 then 0 else sA a (n + 1 - 1) + sl a (47999 - (n + 1 - 1)) * tt (48000 - (n + 1 - 1))) - (if n + 1 = 0 then 0 else sB a (n + 1 - 1) + sl a (47999 - (n + 1 - 1))) * r ∧ -sB a n + sl a (47999 - n) * -1 = -if n + 1 = 0 then 0 else sB a (n + 1 - 1) + sl a (47999 - (n + 1 - 1))
      simp only [Nat.add_one_ne_zero,if_false,Nat.add_sub_cancel]; /-> ⊢ … = sA a n + sl a (47999 - n) * tt (48000 - n) - (sB a n + sl a (47999 - n)) * r ∧ -sB a n + sl a (47999 - n) * -1 = -(sB a n + sl a (47999 - n)) -/ constructor <;> ring
    --> k : ¬n < m
    · rw [min_eq_right (by omega),min_eq_right (by omega),if_neg (mt h.1 k),max_eq_right (sub_nonpos.2 (not_lt.1 (mt h.1 k)))]; /-> ⊢ sA a m - sB a m * r + sl a (47999 - n) * 0 = sA a m - sB a m * r ∧ -sB a m + sl a (47999 - n) * 0 = -sB a m -/ simp
lemma Gb (a) {i r} (l : tt i≤ r) (h : r<tt (i+1)) : G a r = sA a (48000-i)-sB a (48000-i)*r ∧ G' a r = -sB a (48000-i) := by
  have := Gp a (48000-i) r 48000 fun j _ => ⟨fun k => by have := ttm.lt_iff_lt.1 (l.trans_lt k); omega,fun k => h.trans_le (ttm.monotone (by omega))⟩
  --> this : ∑ j ∈ range 48000, sl a (47999 - j) * max (tt (48000 - j) - r) 0 = sA a (min 48000 (48000 - i)) - sB a (min 48000 (48000 - i)) * r ∧ (∑ j ∈ range 48000, sl a (47999 - j) * if r < tt (48000 - j) then -1 else 0) = -sB a (min 48000 (48000 - i))
  rw [min_eq_right (Nat.sub_le _ _)] at this
  --> this : … = sA a (48000 - i) - sB a (48000 - i) * r ∧ … = -sB a (48000 - i)
  unfold G G'; /-> ⊢ ∑ j ∈ range 48000, sl a (47999 - j) * max (tt (48000 - j) - r) 0 = … ∧ (∑ j ∈ range 48000, sl a (47999 - j) * if r < tt (48000 - j) then -1 else 0) = -sB a (48000 - i) -/ exact this
lemma Gz (a) {r} (l : tt 48000≤ r) : G a r=0 ∧ G' a r=0 := by
  have k j := (ttm.monotone (Nat.sub_le 48000 j)).trans l
  --> k : ∀ (j : ℕ), tt (48000 - j) ≤ r
  unfold G G'
  --> ⊢ ∑ j ∈ range 48000, sl a (47999 - j) * max (tt (48000 - j) - r) 0 = 0 ∧ (∑ j ∈ range 48000, sl a (47999 - j) * if r < tt (48000 - j) then -1 else 0) = 0
  exact ⟨sum_eq_zero fun j _ => by rw [max_eq_right (sub_nonpos.2 (k j)),mul_zero],sum_eq_zero fun j _ => by rw [if_neg (k j).not_gt,mul_zero]⟩
lemma linb (A B : ℝ) {l r h : ℝ} (a : l≤ r) (b : r<h) : min (A-B*l) (A-B*h) ≤ A-B*r ∧ A-B*r ≤ max (A-B*l) (A-B*h) := by
  rw [min_le_iff,le_max_iff]
  --> ⊢ (A - B * l ≤ A - B * r ∨ A - B * h ≤ A - B * r) ∧ (A - B * r ≤ A - B * l ∨ A - B * r ≤ A - B * h)
  rcases le_total 0 B with k|k
  --> k : 0 ≤ B
  · exact ⟨.inr (by nlinarith),.inl (by nlinarith)⟩
  --> k : B ≤ 0
  · exact ⟨.inl (by nlinarith),.inr (by nlinarith)⟩
lemma cb (a) {i r} (l : tt i≤ r) (h : r<tt (i+1)) : G (a+3) r^2 ≤ c2 a i := by
  have {x y z : ℝ} (h : min x y ≤ z ∧ z ≤ max x y) : z^2 ≤ max (x^2) (y^2) := by
    simp only [le_max_iff,sq_le_sq]; /-> ⊢ |z| ≤ |x| ∨ |z| ≤ |y| -/ grind
  rw [(Gb _ l h).1,c2]; /-> ⊢ (sA (a + 3) (48000 - i) - sB (a + 3) (48000 - i) * r) ^ 2 ≤ max ((sA (a + 3) (48000 - i) - sB (a + 3) (48000 - i) * tt i) ^ 2) ((sA (a + 3) (48000 - i) - sB (a + 3) (48000 - i) * tt (i + 1)) ^ 2) -/ exact this (linb _ _ l h)
def KK (a r) := G a r-G (a+3) r*G' (a+3) r
def UU (a r) := G (a+3) r^2*(zz a/r-zz a^2/8)+G' a r/2+G a r/r-G' (a+3) r^2/2
def VV (a j r) := ∑ k ∈ range 10, qq a k*softCoulomb (1/√(ws j+vs k)) r
def Val (a e : ℕ) (r : ℝ) : ℝ := match e with
  | 0 => r | 1 => -r | 2 => KK a r | 3 => -KK a r | 4 => -G (a+3) r^2 | j+5 => UU a r-ZZ a/r+VV a j r
lemma sanT (w : ℝ) {r s : ℝ} (h : 0≤ r) (g : r≤ s) : softCoulomb (1/√w) s ≤ softCoulomb (1/√w) r := by
  unfold softCoulomb
  refine mul_le_mul_of_nonneg_left (intervalIntegral.integral_mono_on (by positivity) (Continuous.intervalIntegrable (by fun_prop) _ _) (Continuous.intervalIntegrable (by fun_prop) _ _) fun t _ => ?_) (by positivity)
  simp only [neg_mul]; gcongr
lemma sofe (w) {r} (h : 0<r) : sof w r = softCoulomb (1/√w) r := by rw [softCoulomb_eq_erf _ h.ne',sof]
lemma kee (a i) : ke a i=kb a i (tt (i+1)) := by
  have e a : sA a (47999-i)-sB a (47999-i)*tt (i+1)=sA a (48000-i)-sB a (48000-i)*tt (i+1) := by
    by_cases h : 48000-i=0
    --> h : 48000 - i = 0
    · rw [h,show 47999-i=0 by omega]
    --> h : ¬48000 - i = 0
    · rw [sA.eq_1 a (48000-i),sB.eq_1 a (48000-i),if_neg h,if_neg h,show 48000-i-1=47999-i by omega,show 48000-(47999-i)=i+1 by omega]
      --> ⊢ … = sA a (47999 - i) + sl a (47999 - (47999 - i)) * tt (i + 1) - (sB a (47999 - i) + sl a (47999 - (47999 - i))) * tt (i + 1)
      generalize 47999-i=m; generalize 47999-m=k; /-> m k : ℕ  ⊢ sA a m - sB a m * tt (i + 1) = sA a m + sl a k * tt (i + 1) - (sB a m + sl a k) * tt (i + 1) -/ ring
  rw [ke,kb,e,e]; generalize 48000-i=m; /-> m : ℕ  ⊢ sA a m - sB a m * tt (i + 1) + (sA (a + 3) m - sB (a + 3) m * tt (i + 1)) * sB (a + 3) m = sA a m + sA (a + 3) m * sB (a + 3) m - (sB a m + sB (a + 3) m ^ 2) * tt (i + 1) -/ ring
lemma baseb (F : LN.Facts) {a i r} (ha : a<3) (p : 0<r) (l : tt i≤ r) (h : r<tt (i+1)) (e) : base a e i ≤ Val a e r := by
  have k : KK a r = kb a i r := by simp only [KK,kb,(Gb _ l h).1,(Gb _ l h).2]; /-> ⊢ sA a (48000 - i) - sB a (48000 - i) * r - (sA (a + 3) (48000 - i) - sB (a + 3) (48000 - i) * r) * -sB (a + 3) (48000 - i) = sA a (48000 - i) + sA (a + 3) (48000 - i) * sB (a + 3) (48000 - i) - (sB a (48000 - i) + sB (a + 3) (48000 - i) ^ 2) * r -/ ring
  obtain ⟨z,a0,q⟩ := F.1 a ha
  --> z : 0 < zz a;  a0 : 0 ≤ alp a 0;  q : ∀ k < 10, 0 ≤ qq a k
  unfold base; rw [kee]
  --> ⊢ (if e = 0 then tt i else if e = 1 then -tt (i + 1) else if e = 2 then min (kb a i (tt i)) (kb a i (tt (i + 1))) else if e = 3 then -max (kb a i (tt i)) (kb a i (tt (i + 1))) else if e = 4 then -c2 a i else fb a i + ∑ k ∈ range 10, qq a k * PP i (e - 5) k) ≤ Val a e r
  match e with
  --> ⊢ (if 0 = 0 then tt i else if 0 = 1 then -tt (i + 1) else if 0 = 2 then … else if 0 = 3 then … else if 0 = 4 then -c2 a i else fb a i + ∑ k ∈ range 10, qq a k * PP i (0 - 5) k) ≤ Val a 0 r
  | 0 => simpa [Val] using l
  --> ⊢ (if 1 = 0 then tt i else if 1 = 1 then -tt (i + 1) else if 1 = 2 then … else if 1 = 3 then … else if 1 = 4 then -c2 a i else fb a i + ∑ k ∈ range 10, qq a k * PP i (1 - 5) k) ≤ Val a 1 r
  | 1 => simpa [Val] using h.le
  --> ⊢ (if 2 = 0 then tt i else if 2 = 1 then -tt (i + 1) else if 2 = 2 then … else if 2 = 3 then … else if 2 = 4 then -c2 a i else fb a i + ∑ k ∈ range 10, qq a k * PP i (2 - 5) k) ≤ Val a 2 r
  | 2 => simp only [Val,k,kb,Nat.reduceEqDiff,↓reduceIte]; /-> ⊢ min (sA a (48000 - i) + sA (a + 3) (48000 - i) * sB (a + 3) (48000 - i) - (sB a (48000 - i) + sB (a + 3) (48000 - i) ^ 2) * tt i) (sA a (48000 - i) + sA (a + 3) (48000 - i) * sB (a + 3) (48000 - i) - (sB a (48000 - i) + sB (a + 3) (48000 - i) ^ 2) * tt (i + 1)) ≤ sA a (48000 - i) + sA (a + 3) (48000 - i) * sB (a + 3) (48000 - i) - (sB a (48000 - i) + sB (a + 3) (48000 - i) ^ 2) * r -/ exact (linb _ _ l h).1
  --> ⊢ (if 3 = 0 then tt i else if 3 = 1 then -tt (i + 1) else if 3 = 2 then … else if 3 = 3 then … else if 3 = 4 then -c2 a i else fb a i + ∑ k ∈ range 10, qq a k * PP i (3 - 5) k) ≤ Val a 3 r
  | 3 => simp only [Val,k,kb,Nat.reduceEqDiff,↓reduceIte]; /-> ⊢ -max (sA a (48000 - i) + sA (a + 3) (48000 - i) * sB (a + 3) (48000 - i) - (sB a (48000 - i) + sB (a + 3) (48000 - i) ^ 2) * tt i) (sA a (48000 - i) + sA (a + 3) (48000 - i) * sB (a + 3) (48000 - i) - (sB a (48000 - i) + sB (a + 3) (48000 - i) ^ 2) * tt (i + 1)) ≤ -(sA a (48000 - i) + sA (a + 3) (48000 - i) * sB (a + 3) (48000 - i) - (sB a (48000 - i) + sB (a + 3) (48000 - i) ^ 2) * r) -/ exact neg_le_neg (linb _ _ l h).2
  --> ⊢ (if 4 = 0 then tt i else if 4 = 1 then -tt (i + 1) else if 4 = 2 then … else if 4 = 3 then … else if 4 = 4 then -c2 a i else fb a i + ∑ k ∈ range 10, qq a k * PP i (4 - 5) k) ≤ Val a 4 r
  | 4 => simpa [Val] using cb a l h
  | j+5 =>
    --> j : ℕ
    --> ⊢ (if j + 5 = 0 then tt i else if j + 5 = 1 then -tt (i + 1) else if j + 5 = 2 then … else if j + 5 = 3 then … else if j + 5 = 4 then -c2 a i else fb a i + ∑ k ∈ range 10, qq a k * PP i (j + 5 - 5) k) ≤ Val a (j + 5) r
    iterate 5 rw [if_neg (by omega)]
    --> ⊢ fb a i + ∑ k ∈ range 10, qq a k * PP i (j + 5 - 5) k ≤ Val a (j + 5) r
    simp only [Val,Nat.add_sub_cancel,VV]
    --> ⊢ fb a i + ∑ x ∈ range 10, qq a x * PP i j x ≤ UU a r - ZZ a / r + ∑ k ∈ range 10, qq a k * softCoulomb (1 / √(ws j + vs k)) r
    refine add_le_add ?_ (sum_le_sum fun k hk => mul_le_mul_of_nonneg_left ?_ (q k (mem_range.1 hk)))
    swap
    --> k : ℕ;  hk : k ∈ range 10  ⊢ PP i j k ≤ softCoulomb (1 / √(ws j + vs k)) r
    · rw [PP,sofe _ (ttp i)]; /-> ⊢ softCoulomb (1 / √(ws j + vs k)) (tt (i + 1)) ≤ softCoulomb (1 / √(ws j + vs k)) r -/ exact sanT _ p.le h.le
    --> ⊢ fb a i ≤ UU a r - ZZ a / r
    have e : UU a r-ZZ a/r = alp a i/r-1.5*sB a (48000-i)-2*zz a*sA (a+3) (48000-i)*sB (a+3) (48000-i)+zz a*sB (a+3) (48000-i)^2*r-zz a^2/8*G (a+3) r^2-sB (a+3) (48000-i)^2/2 := by
      simp only [UU,alp,(Gb _ l h).1,(Gb _ l h).2]; generalize 48000-i=m; field_simp; /-> m : ℕ  ⊢ (sA (a + 3) m - sB (a + 3) m * r) ^ 2 * zz a * (8 - r * zz a) * 2 + -(r * 8 * sB a m) + 8 * 2 * (sA a m - r * sB a m) - sB (a + 3) m ^ 2 * r * 8 - 8 * 2 * ZZ a = 2 * (8 * (sA a m + sA (a + 3) m ^ 2 * zz a - ZZ a - r * sB a m * 1.5 - sA (a + 3) m * sB (a + 3) m * r * zz a * 2 + sB (a + 3) m ^ 2 * r ^ 2 * zz a) - r * (sA (a + 3) m - sB (a + 3) m * r) ^ 2 * zz a ^ 2) - sB (a + 3) m ^ 2 * r * 8 -/ ring
    have b : (if 0≤alp a i then alp a i/tt (i+1) else alp a i/tt i) ≤ alp a i/r := by
      split_ifs with s
      --> s : 0 ≤ alp a i  ⊢ alp a i / tt (i + 1) ≤ alp a i / r
      · exact div_le_div_of_nonneg_left s p h.le
      --> s : ¬0 ≤ alp a i  ⊢ alp a i / tt i ≤ alp a i / r
      · have : 0<tt i := tt0 ▸ ttm (Nat.pos_of_ne_zero (by rintro rfl; /-> l : tt 0 ≤ r;  h : r < tt (0 + 1);  k : KK a r = kb a 0 r;  e : UU a r - ZZ a / r = alp a 0 / r - 1.5 * sB a (48000 - 0) - 2 * zz a * sA (a + 3) (48000 - 0) * sB (a + 3) (48000 - 0) + zz a * sB (a + 3) (48000 - 0) ^ 2 * r - zz a ^ 2 / 8 * G (a + 3) r ^ 2 - sB (a + 3) (48000 - 0) ^ 2 / 2;  s : ¬0 ≤ alp a 0  ⊢ False -/ exact s a0))
        rw [div_le_div_iff₀ this p]; /-> ⊢ alp a i * r ≤ alp a i * tt i -/ exact mul_le_mul_of_nonpos_left l (not_le.1 s).le
    rw [e]; simp only [fb]
    generalize 48000-i=m
    --> m : ℕ
    --> ⊢ (if 0 ≤ alp a i then alp a i / tt (i + 1) else alp a i / tt i) - 1.5 * sB a m - 2 * zz a * sA (a + 3) m * sB (a + 3) m + zz a * sB (a + 3) m ^ 2 * tt i - zz a ^ 2 / 8 * c2 a i - sB (a + 3) m ^ 2 / 2 ≤ alp a i / r - 1.5 * sB a m - 2 * zz a * sA (a + 3) m * sB (a + 3) m + zz a * sB (a + 3) m ^ 2 * r - zz a ^ 2 / 8 * G (a + 3) r ^ 2 - sB (a + 3) m ^ 2 / 2
    have := mul_le_mul_of_nonneg_left (cb a l h) (sq_nonneg (zz a))
    --> this : zz a ^ 2 * G (a + 3) r ^ 2 ≤ zz a ^ 2 * c2 a i
    have t := mul_le_mul_of_nonneg_left l (mul_nonneg z.le (sq_nonneg (sB (a+3) m)))
    --> t : zz a * sB (a + 3) m ^ 2 * tt i ≤ zz a * sB (a + 3) m ^ 2 * r
    linarith only [this,t,b]
lemma rmb (a e i l v) (h : (i+65536)/2^l=v) : rm a e l v ≤ base a e i := by
  induction l generalizing v with
  --> h : (i + 65536) / 2 ^ 0 = v  ⊢ rm a e 0 v ≤ base a e i
  | zero => rw [rm,if_pos rfl,show v-65536=i by omega]
  | succ l ih =>
    --> ih : ∀ (v : ℕ), (i + 65536) / 2 ^ l = v → rm a e l v ≤ base a e i;  h : (i + 65536) / 2 ^ (l + 1) = v
    --> ⊢ rm a e (l + 1) v ≤ base a e i
    rw [pow_succ,← Nat.div_div_eq_div_mul] at h
    --> h : (i + 65536) / 2 ^ l / 2 = v
    rw [rm,if_neg (by omega),Nat.add_sub_cancel,min_le_iff]
    --> ⊢ rm a e l (2 * v) ≤ base a e i ∨ rm a e l (2 * v + 1) ≤ base a e i
    exact Or.imp (ih _) (ih _) (by omega)
lemma cub {c n l m h : ℝ} (a : c≤1) (b : c*m≤ n) (p : 0< m) (x : l≤ m) (y : m≤h) : c ≤ cu n l h := by
  unfold cu; split_ifs
  --> h✝ : n ≤ 0  ⊢ c ≤ n / h
  · have : c≤0 := by nlinarith
    rw [le_div_iff₀ (by linarith)]; /-> ⊢ c * h ≤ n -/ nlinarith
  --> h✝¹ : ¬n ≤ 0;  h✝ : l ≤ n  ⊢ c ≤ 1
  · exact a
  --> h✝¹ : ¬n ≤ 0;  h✝ : ¬l ≤ n  ⊢ c ≤ n / l
  · rw [le_div_iff₀ (by linarith)]; /-> ⊢ c * l ≤ n -/ rcases le_total c 0 with k|k <;> nlinarith
structure Geo (r : ℕ → ℝ) (c : ℕ → ℕ → ℝ) : Prop where
  pos : ∀ a, 0<r a
  tri : ∀ a<5, ∀ b<a, 1<DD a b ∧ DD a b-0.3 ≤ r a+r b ∧ r a-r b ≤ DD a b+0.3 ∧ r b-r a ≤ DD a b+0.3
  ang : ∀ a<5, ∀ b<a, c a b≤1 ∧ c a b*(2*(r a*r b)) ≤ r a^2+r b^2-(DD a b-0.3)^2
def Good (r : ℕ → ℝ) (c : ℕ → ℕ → ℝ) := ∃ j<32, ∃ w f : ℝ, 0<w ∧ w ≤ 1+∑ a ∈ range 5, Val (ty a) 4 (r a) ∧ f ≤ ∑ a ∈ range 5, Val (ty a) (j+5) (r a)-se j-rho ∧
  ∑ a ∈ range 5, (KK (ty a) (r a)^2/2+∑ b ∈ range a, KK (ty a) (r a)*KK (ty b) (r b)*c a b) ≤ w*f
lemma it1 {p : Prop} [Decidable p] (h : (if p then 1 else 0 : ℕ)=1) : p := by simpa using h
lemma leafb {r c} (g : Geo r c) {j v0 v1 v2 v3 v4} (m : ∀ a<5, ∀ e, MM (ty a) (sel v0 v1 v2 v3 v4 a) e ≤ Val (ty a) e (r a)) (h : leaf j v0 v1 v2 v3 v4=1) : Good r c := by
  simp only [leaf] at h
  obtain ⟨hj,p,w,q⟩ := it1 h
  --> hj : j < 32
  --> p : ∀ a < 5, 0 ≤ MM (ty a) (sel v0 v1 v2 v3 v4 a) 0 ∧ 0 ≤ MM (ty a) (sel v0 v1 v2 v3 v4 a) 2
  --> w : 0 < 1 + ∑ a ∈ range 5, MM (ty a) (sel v0 v1 v2 v3 v4 a) 4
  --> q : ∑ a ∈ range 5, (MM (ty a) (sel v0 v1 v2 v3 v4 a) 3 ^ 2 / 2 + ∑ b ∈ range a, crs a b (sel v0 v1 v2 v3 v4 a) (sel v0 v1 v2 v3 v4 b)) ≤ (1 + ∑ a ∈ range 5, MM (ty a) (sel v0 v1 v2 v3 v4 a) 4) * (∑ a ∈ range 5, MM (ty a) (sel v0 v1 v2 v3 v4 a) (j + 5) - se j - rho)
  clear h
  generalize sel v0 v1 v2 v3 v4 = v at *
  --> v : ℕ → ℕ;  m : ∀ a < 5, ∀ (e : ℕ), MM (ty a) (v a) e ≤ Val (ty a) e (r a)
  --> p : ∀ a < 5, 0 ≤ MM (ty a) (v a) 0 ∧ 0 ≤ MM (ty a) (v a) 2
  --> w : 0 < 1 + ∑ a ∈ range 5, MM (ty a) (v a) 4
  --> q : ∑ a ∈ range 5, (MM (ty a) (v a) 3 ^ 2 / 2 + ∑ b ∈ range a, crs a b (v a) (v b)) ≤ (1 + ∑ a ∈ range 5, MM (ty a) (v a) 4) * (∑ a ∈ range 5, MM (ty a) (v a) (j + 5) - se j - rho)
  have s e := sum_le_sum fun a (h : a ∈ range 5) => m a (mem_range.1 h) e
  --> s : ∀ (e : ℕ), ∑ i ∈ range 5, MM (ty i) (v i) e ≤ ∑ i ∈ range 5, Val (ty i) e (r i)
  refine ⟨j,hj,_,_,w,by linarith [s 4],?_,le_trans (sum_le_sum fun a ha => ?_) q⟩
  --> ⊢ ∑ a ∈ range 5, MM (ty a) (v a) (j + 5) - se j - rho ≤ ∑ a ∈ range 5, Val (ty a) (j + 5) (r a) - se j - rho
  · linarith [s (j+5)]
  --> a : ℕ;  ha : a ∈ range 5
  --> ⊢ KK (ty a) (r a) ^ 2 / 2 + ∑ b ∈ range a, KK (ty a) (r a) * KK (ty b) (r b) * c a b ≤ MM (ty a) (v a) 3 ^ 2 / 2 + ∑ b ∈ range a, crs a b (v a) (v b)
  clear q w s
  rw [mem_range] at ha
  --> ha : a < 5
  have a0 := m a ha 0; have a1 := m a ha 1; have a2 := m a ha 2; have a3 := m a ha 3
  --> a0 : MM (ty a) (v a) 0 ≤ Val (ty a) 0 (r a);  a1 : MM (ty a) (v a) 1 ≤ Val (ty a) 1 (r a)
  --> a2 : MM (ty a) (v a) 2 ≤ Val (ty a) 2 (r a);  a3 : MM (ty a) (v a) 3 ≤ Val (ty a) 3 (r a)
  simp only [Val] at a0 a1 a2 a3
  --> a0 : MM (ty a) (v a) 0 ≤ r a;  a1 : MM (ty a) (v a) 1 ≤ -r a
  --> a2 : MM (ty a) (v a) 2 ≤ KK (ty a) (r a);  a3 : MM (ty a) (v a) 3 ≤ -KK (ty a) (r a)
  obtain ⟨pa,qa⟩ := p a ha
  --> pa : 0 ≤ MM (ty a) (v a) 0;  qa : 0 ≤ MM (ty a) (v a) 2
  have ng {x y X Y : ℝ} (a : X≤ -x) (b : Y≤ -y) (c : 0≤x) (d : 0≤y) : x*y≤X*Y := by nlinarith
  refine add_le_add (by linarith [ng a3 a3 (qa.trans a2) (qa.trans a2)]) (sum_le_sum fun b hb => ?_)
  --> b : ℕ;  hb : b ∈ range a  ⊢ KK (ty a) (r a) * KK (ty b) (r b) * c a b ≤ crs a b (v a) (v b)
  rw [mem_range] at hb
  --> hb : b < a
  have h5 := hb.trans ha
  --> h5 : b < 5
  have b0 := m b h5 0; have b1 := m b h5 1; have b2 := m b h5 2; have b3 := m b h5 3
  --> b0 : MM (ty b) (v b) 0 ≤ Val (ty b) 0 (r b);  b1 : MM (ty b) (v b) 1 ≤ Val (ty b) 1 (r b)
  --> b2 : MM (ty b) (v b) 2 ≤ Val (ty b) 2 (r b);  b3 : MM (ty b) (v b) 3 ≤ Val (ty b) 3 (r b)
  simp only [Val] at b0 b1 b2 b3
  --> b0 : MM (ty b) (v b) 0 ≤ r b;  b1 : MM (ty b) (v b) 1 ≤ -r b
  --> b2 : MM (ty b) (v b) 2 ≤ KK (ty b) (r b);  b3 : MM (ty b) (v b) 3 ≤ -KK (ty b) (r b)
  obtain ⟨pb,qb⟩ := p b h5
  --> pb : 0 ≤ MM (ty b) (v b) 0;  qb : 0 ≤ MM (ty b) (v b) 2
  have ra := g.pos a; have rb := g.pos b
  --> ra : 0 < r a;  rb : 0 < r b
  have key {c d l k h : ℝ} (a : c≤d) (b : 0≤k) (x : l≤k) (y : k≤h) : k*c ≤ max (l*d) (h*d) := by
    rcases le_total 0 d with e|e
    --> e : 0 ≤ d
    · exact le_max_of_le_right (by nlinarith only [a,b,y,e])
    --> e : d ≤ 0
    · exact le_max_of_le_left (by nlinarith only [a,b,x,e])
  obtain ⟨c1,c3⟩ := g.ang a ha b hb
  --> c1 : c a b ≤ 1;  c3 : c a b * (2 * (r a * r b)) ≤ r a ^ 2 + r b ^ 2 - (DD a b - 0.3) ^ 2
  simp only [crs]
  --> ⊢ … ≤ max (MM (ty a) (v a) 2 * MM (ty b) (v b) 2 * cu (MM (ty a) (v a) 1 ^ 2 + MM (ty b) (v b) 1 ^ 2 - (DD a b - 0.3) ^ 2) (2 * (MM (ty a) (v a) 0 * MM (ty b) (v b) 0)) (2 * (MM (ty a) (v a) 1 * MM (ty b) (v b) 1))) (MM (ty a) (v a) 3 * MM (ty b) (v b) 3 * cu (MM (ty a) (v a) 1 ^ 2 + MM (ty b) (v b) 1 ^ 2 - (DD a b - 0.3) ^ 2) (2 * (MM (ty a) (v a) 0 * MM (ty b) (v b) 0)) (2 * (MM (ty a) (v a) 1 * MM (ty b) (v b) 1)))
  refine key (cub (m := 2*(r a*r b)) c1 ?_ (by positivity) ?_ ?_) (mul_nonneg (qa.trans a2) (qb.trans b2)) (mul_le_mul a2 b2 qb (qa.trans a2)) (ng a3 b3 (qa.trans a2) (qb.trans b2))
  --> ⊢ c a b * (2 * (r a * r b)) ≤ MM (ty a) (v a) 1 ^ 2 + MM (ty b) (v b) 1 ^ 2 - (DD a b - 0.3) ^ 2
  · linarith [ng a1 a1 ra.le ra.le,ng b1 b1 rb.le rb.le]
  --> ⊢ 2 * (MM (ty a) (v a) 0 * MM (ty b) (v b) 0) ≤ 2 * (r a * r b)
  · linarith [mul_le_mul a0 b0 pb ra.le]
  --> ⊢ 2 * (r a * r b) ≤ 2 * (MM (ty a) (v a) 1 * MM (ty b) (v b) 1)
  · linarith [ng a1 b1 ra.le rb.le]
lemma walkb {r c} (g : Geo r c) (I : ℕ → ℕ) (m : ∀ a<5, ∀ v, I a/2^lev v=v → ∀ e, MM (ty a) v e ≤ Val (ty a) e (r a)) (f : ℕ) : ∀ p v0 v1 v2 v3 v4, (∀ s<2^(f-78), walk f s p v0 v1 v2 v3 v4=1) → (∀ a<5, I a/2^lev (sel v0 v1 v2 v3 v4 a)=sel v0 v1 v2 v3 v4 a) → Good r c := by
  induction f with
  --> ⊢ ∀ (p v0 v1 v2 v3 v4 : ℕ), (∀ s < 2 ^ (0 - 78), walk 0 s p v0 v1 v2 v3 v4 = 1) → …
  | zero => intro p v0 v1 v2 v3 v4 H; have h := H 0 (by positivity); rw [walk] at h; /-> p v0 v1 v2 v3 v4 : ℕ;  H : ∀ s < 2 ^ (0 - 78), walk 0 s p v0 v1 v2 v3 v4 = 1 -/ simp at h
  | succ f ih =>
    --> ih : ∀ (p v0 v1 v2 v3 v4 : ℕ), (∀ s < 2 ^ (f - 78), walk f s p v0 v1 v2 v3 v4 = 1) → (∀ a < 5, I a / 2 ^ lev (sel v0 v1 v2 v3 v4 a) = sel v0 v1 v2 v3 v4 a) → Good r c
    --> ⊢ ∀ (p v0 v1 v2 v3 v4 : ℕ), (∀ s < 2 ^ (f + 1 - 78), walk (f + 1) s p v0 v1 v2 v3 v4 = 1) → …
    intro p v0 v1 v2 v3 v4 H k
    --> p v0 v1 v2 v3 v4 : ℕ;  H : ∀ s < 2 ^ (f + 1 - 78), walk (f + 1) s p v0 v1 v2 v3 v4 = 1
    --> k : ∀ a < 5, I a / 2 ^ lev (sel v0 v1 v2 v3 v4 a) = sel v0 v1 v2 v3 v4 a
    have h := H 0 (by positivity)
    --> h : walk (f + 1) 0 p v0 v1 v2 v3 v4 = 1
    have M := fun a ha => m a ha _ (k a ha)
    --> M : ∀ a < 5, ∀ (e : ℕ), MM (ty a) (sel v0 v1 v2 v3 v4 a) e ≤ Val (ty a) e (r a)
    rw [walk,if_neg (by omega),Nat.add_sub_cancel] at h
    generalize hd : tr 0 p=d at h
    --> d : ℕ;  hd : tr 0 p = d
    by_cases d5 : d=5
    --> d5 : d = 5
    · rw [if_pos d5] at h; /-> h : leaf (tr 1 p) v0 v1 v2 v3 v4 = 1 -/ exact leafb g M h
    --> d5 : ¬d = 5
    rw [if_neg d5] at h
    by_cases d6 : d=6
    --> d6 : d = 6
    · rw [if_pos d6,infe,if_pos] at h
      --> h : 0 = 1
      · omega
      --> h : (if (∑ a ∈ range 5, ∑ b ∈ range a, if DD a b - 0.3 ≤ -MM (ty a) (sel v0 v1 v2 v3 v4 a) 1 - MM (ty b) (sel v0 v1 v2 v3 v4 b) 1 ∧ MM (ty a) (sel v0 v1 v2 v3 v4 a) 0 + MM (ty b) (sel v0 v1 v2 v3 v4 b) 1 ≤ DD a b + 0.3 ∧ MM (ty b) (sel v0 v1 v2 v3 v4 b) 0 + MM (ty a) (sel v0 v1 v2 v3 v4 a) 1 ≤ DD a b + 0.3 then 0 else 1) = 0 then 0 else 1) = 1
      --> ⊢ (∑ a ∈ range 5, ∑ b ∈ range a, if DD a b - 0.3 ≤ -MM (ty a) (sel v0 v1 v2 v3 v4 a) 1 - MM (ty b) (sel v0 v1 v2 v3 v4 b) 1 ∧ MM (ty a) (sel v0 v1 v2 v3 v4 a) 0 + MM (ty b) (sel v0 v1 v2 v3 v4 b) 1 ≤ DD a b + 0.3 ∧ MM (ty b) (sel v0 v1 v2 v3 v4 b) 0 + MM (ty a) (sel v0 v1 v2 v3 v4 a) 1 ≤ DD a b + 0.3 then 0 else 1) = 0
      refine sum_eq_zero fun a ha => sum_eq_zero fun b hb => if_pos ?_
      --> a : ℕ;  ha : a ∈ range 5;  b : ℕ;  hb : b ∈ range a
      --> ⊢ DD a b - 0.3 ≤ -MM (ty a) (sel v0 v1 v2 v3 v4 a) 1 - MM (ty b) (sel v0 v1 v2 v3 v4 b) 1 ∧ MM (ty a) (sel v0 v1 v2 v3 v4 a) 0 + MM (ty b) (sel v0 v1 v2 v3 v4 b) 1 ≤ DD a b + 0.3 ∧ MM (ty b) (sel v0 v1 v2 v3 v4 b) 0 + MM (ty a) (sel v0 v1 v2 v3 v4 a) 1 ≤ DD a b + 0.3
      rw [mem_range] at ha hb
      --> ha : a < 5;  hb : b < a
      have a0 := M a ha 0; have a1 := M a ha 1; have b0 := M b (by omega) 0; have b1 := M b (by omega) 1
      --> a0 : MM (ty a) (sel v0 v1 v2 v3 v4 a) 0 ≤ Val (ty a) 0 (r a)
      --> a1 : MM (ty a) (sel v0 v1 v2 v3 v4 a) 1 ≤ Val (ty a) 1 (r a)
      --> b0 : MM (ty b) (sel v0 v1 v2 v3 v4 b) 0 ≤ Val (ty b) 0 (r b)
      --> b1 : MM (ty b) (sel v0 v1 v2 v3 v4 b) 1 ≤ Val (ty b) 1 (r b)
      simp only [Val] at a0 a1 b0 b1
      --> a0 : MM (ty a) (sel v0 v1 v2 v3 v4 a) 0 ≤ r a;  a1 : MM (ty a) (sel v0 v1 v2 v3 v4 a) 1 ≤ -r a
      --> b0 : MM (ty b) (sel v0 v1 v2 v3 v4 b) 0 ≤ r b;  b1 : MM (ty b) (sel v0 v1 v2 v3 v4 b) 1 ≤ -r b
      obtain ⟨_,_,_,_⟩ := g.tri a ha b hb
      --> left✝² : 1 < DD a b;  left✝¹ : DD a b - 0.3 ≤ r a + r b;  left✝ : r a - r b ≤ DD a b + 0.3
      --> right✝ : r b - r a ≤ DD a b + 0.3
      refine ⟨?_,?_,?_⟩ <;> linarith
    --> d6 : ¬d = 6
    rw [if_neg d6] at h
    obtain ⟨l1,l2,-⟩ := it1 h
    --> l1 : lev (sel v0 v1 v2 v3 v4 d) = lev (2 * sel v0 v1 v2 v3 v4 d) + 1
    --> l2 : lev (2 * sel v0 v1 v2 v3 v4 d + 1) = lev (2 * sel v0 v1 v2 v3 v4 d)
    have w0 : ∀ s<2^(f-78), walk f s (tr 1 p) (ch d 0 0 v0) (ch d 0 1 v1) (ch d 0 2 v2) (ch d 0 3 v3) (ch d 0 4 v4)=1 := by
      intro s hs
      --> s : ℕ;  hs : s < 2 ^ (f - 78)
      obtain ⟨t,t1,t2,t3⟩ : ∃ t, t<2^(f+1-78) ∧ t/2=s ∧ ¬(78<f+1 ∧ t%2=1) := by
        by_cases q : 78<f+1
        --> q : 78 < f + 1
        · rw [show f+1-78=f-78+1 by omega,pow_succ]; /-> ⊢ ∃ t < 2 ^ (f - 78) * 2, t / 2 = s ∧ ¬(78 < f + 1 ∧ t % 2 = 1) -/ exact ⟨2*s+0,by omega⟩
        --> q : ¬78 < f + 1
        · rw [show f-78=0 by omega] at hs; /-> hs : s < 2 ^ 0 -/ exact ⟨0,by positivity,by omega⟩
      have y := H t t1
      --> y : walk (f + 1) t p v0 v1 v2 v3 v4 = 1
      rw [walk,if_neg (by omega),Nat.add_sub_cancel,hd,if_neg d5,if_neg d6] at y
      have z := (it1 y).2.2.1
      --> z : (if 78 < f + 1 ∧ t % 2 = 1 then 1 else walk f (t / 2) (tr 1 p) (ch d 0 0 v0) (ch d 0 1 v1) (ch d 0 2 v2) (ch d 0 3 v3) (ch d 0 4 v4)) = 1
      rwa [if_neg t3,t2] at z
    have w1 : ∀ s<2^(f-78), walk f s (tr 2 p) (ch d 1 0 v0) (ch d 1 1 v1) (ch d 1 2 v2) (ch d 1 3 v3) (ch d 1 4 v4)=1 := by
      intro s hs
      --> s : ℕ;  hs : s < 2 ^ (f - 78)
      obtain ⟨t,t1,t2,t3⟩ : ∃ t, t<2^(f+1-78) ∧ t/2=s ∧ ¬(78<f+1 ∧ t%2=0) := by
        by_cases q : 78<f+1
        --> q : 78 < f + 1
        · rw [show f+1-78=f-78+1 by omega,pow_succ]; /-> ⊢ ∃ t < 2 ^ (f - 78) * 2, t / 2 = s ∧ ¬(78 < f + 1 ∧ t % 2 = 0) -/ exact ⟨2*s+1,by omega⟩
        --> q : ¬78 < f + 1
        · rw [show f-78=0 by omega] at hs; exact ⟨0,by positivity,by omega⟩
      have y := H t t1
      --> y : walk (f + 1) t p v0 v1 v2 v3 v4 = 1
      rw [walk,if_neg (by omega),Nat.add_sub_cancel,hd,if_neg d5,if_neg d6] at y
      have z := (it1 y).2.2.2
      --> z : (if 78 < f + 1 ∧ t % 2 = 0 then 1 else walk f (t / 2) (tr 2 p) (ch d 1 0 v0) (ch d 1 1 v1) (ch d 1 2 v2) (ch d 1 3 v3) (ch d 1 4 v4)) = 1
      rwa [if_neg t3,t2] at z
    have e s a (ha : a<5) : sel (ch d s 0 v0) (ch d s 1 v1) (ch d s 2 v2) (ch d s 3 v3) (ch d s 4 v4) a = ch d s a (sel v0 v1 v2 v3 v4 a) := by interval_cases a <;> rfl
    clear h M
    generalize sel v0 v1 v2 v3 v4=v at *
    --> v : ℕ → ℕ;  k : ∀ a < 5, I a / 2 ^ lev (v a) = v a;  l1 : lev (v d) = lev (2 * v d) + 1
    --> l2 : lev (2 * v d + 1) = lev (2 * v d);  e : ∀ (s a : ℕ), a < 5 → … = ch d s a (v a)
    by_cases t : I d/2^lev (2*v d)=2*v d
    --> t : I d / 2 ^ lev (2 * v d) = 2 * v d
    · refine ih _ _ _ _ _ _ w0 fun a ha => ?_
      --> a : ℕ;  ha : a < 5
      --> ⊢ I a / 2 ^ lev (sel (ch d 0 0 v0) (ch d 0 1 v1) (ch d 0 2 v2) (ch d 0 3 v3) (ch d 0 4 v4) a) = sel (ch d 0 0 v0) (ch d 0 1 v1) (ch d 0 2 v2) (ch d 0 3 v3) (ch d 0 4 v4) a
      rw [e _ a ha,ch]; split_ifs with q
      --> q : a = d  ⊢ I a / 2 ^ lev (2 * v a + 0) = 2 * v a + 0
      · subst q; exact t
      --> q : ¬a = d  ⊢ I a / 2 ^ lev (v a) = v a
      · exact k a ha
    --> t : ¬I d / 2 ^ lev (2 * v d) = 2 * v d
    · refine ih _ _ _ _ _ _ w1 fun a ha => ?_
      --> a : ℕ;  ha : a < 5
      --> ⊢ I a / 2 ^ lev (sel (ch d 1 0 v0) (ch d 1 1 v1) (ch d 1 2 v2) (ch d 1 3 v3) (ch d 1 4 v4) a) = sel (ch d 1 0 v0) (ch d 1 1 v1) (ch d 1 2 v2) (ch d 1 3 v3) (ch d 1 4 v4) a
      rw [e _ a ha,ch]; split_ifs with q
      --> q : a = d  ⊢ I a / 2 ^ lev (2 * v a + 1) = 2 * v a + 1
      · subst q; have := k a ha
        --> hd : tr 0 p = a;  d5 : ¬a = 5;  d6 : ¬a = 6
        --> w0 : ∀ s < 2 ^ (f - 78), walk f s (tr 1 p) (ch a 0 0 v0) (ch a 0 1 v1) (ch a 0 2 v2) (ch a 0 3 v3) (ch a 0 4 v4) = 1
        --> w1 : ∀ s < 2 ^ (f - 78), walk f s (tr 2 p) (ch a 1 0 v0) (ch a 1 1 v1) (ch a 1 2 v2) (ch a 1 3 v3) (ch a 1 4 v4) = 1
        --> l1 : lev (v a) = lev (2 * v a) + 1;  l2 : lev (2 * v a + 1) = lev (2 * v a)
        --> e : ∀ (s a_1 : ℕ), a_1 < 5 → sel (ch a s 0 v0) (ch a s 1 v1) (ch a s 2 v2) (ch a s 3 v3) (ch a s 4 v4) a_1 = ch a s a_1 (v a_1)
        --> t : ¬I a / 2 ^ lev (2 * v a) = 2 * v a;  this : I a / 2 ^ lev (v a) = v a
        rw [l1,pow_succ,← Nat.div_div_eq_div_mul] at this
        --> this : I a / 2 ^ lev (2 * v a) / 2 = v a
        rw [l2]; /-> ⊢ I a / 2 ^ lev (2 * v a) = 2 * v a + 1 -/ omega
      --> q : ¬a = d  ⊢ I a / 2 ^ lev (v a) = v a
      · exact k a ha
lemma ty3 {a} (h : a<5) : ty a<3 := by unfold ty; omega
lemma good (F : LN.Facts) {r c} (g : Geo r c) : Good r c := by
  have ⟨f1,_,_,f4,f5,f6,f7,_⟩ := F
  --> f1 : ∀ a < 3, 0 < zz a ∧ 0 ≤ alp a 0 ∧ ∀ k < 10, 0 ≤ qq a k;  left✝¹ : ∀ k < 10, 0 < vs k
  --> left✝ : ∀ k < 32, 0 < ws k;  f4 : rho + se 31 ≤ -0.5;  f5 : lev 1 = 16
  --> f6 : ∀ s < 4194304, walk 100 s root 1 1 1 1 1 = 1
  --> f7 : ∀ a < 5, ∀ b < a, 1 < DD a b ∧ DD a b < 9 ∧ ∀ i < 3001, ep a b ≤ ZZ (ty a) * ZZ (ty b) / (DD a b - 0.3 + (↑i + 1) / 5000) - ∑ k ∈ range 10, ∑ l ∈ range 10, qq (ty a) k * sof (vs k + vs l) (DD a b - 0.3 + ↑i / 5000) * qq (ty b) l
  --> right✝ : lowv ≤ 11 * rho + ∑ a ∈ range 5, (∑ b ∈ range a, ep a b - (∑ k ∈ range 10, ∑ l ∈ range 10, qq (ty a) k * (2 * (1 / √(vs k + vs l)) / √π) * qq (ty a) l) / 2) - 2 * ∑ a ∈ range 5, 3 * zz (ty a) ^ 5 / (8 * π) * (4 * π * trc (ty a)) ∧ True
  by_cases h : ∀ a<5, r a<tt 65536
  --> h : ∀ a < 5, r a < tt 65536
  · choose! I hi l u using fun a ha => bin (g.pos a).le _ (h a ha)
    --> I : ℕ → ℕ;  hi : ∀ a < 5, I a < 65536;  l : ∀ a < 5, tt (I a) ≤ r a;  u : ∀ a < 5, r a < tt (I a + 1)
    refine walkb g (fun a => I a+65536) (fun a ha v k e => ?_) 100 _ _ _ _ _ _ f6 fun a ha => ?_
    --> a : ℕ;  ha : a < 5;  v : ℕ;  k : (I a + 65536) / 2 ^ lev v = v;  e : ℕ
    --> ⊢ MM (ty a) v e ≤ Val (ty a) e (r a)
    · rw [MM]; /-> ⊢ rm (ty a) e (lev v) v ≤ Val (ty a) e (r a) -/ exact (rmb _ _ _ _ _ k).trans (baseb F (ty3 ha) (g.pos a) (l a ha) (u a ha) e)
    --> a : ℕ;  ha : a < 5  ⊢ (I a + 65536) / 2 ^ lev (sel 1 1 1 1 1 a) = sel 1 1 1 1 1 a
    · have := hi a ha; simp only [sel,ite_self,f5]; /-> this : I a < 65536  ⊢ (I a + 65536) / 2 ^ 16 = 1 -/ omega
  --> h : ¬∀ a < 5, r a < tt 65536
  push Not at h
  --> h : ∃ a < 5, tt 65536 ≤ r a
  obtain ⟨b,hb,h⟩ := h
  --> b : ℕ;  hb : b < 5;  h : tt 65536 ≤ r b
  have t : tt 48000+10 ≤ tt 65536 ∧ 35 ≤ tt 65536 := by
    have e1 : 2.7 ≤ Real.exp 1 := by linarith [exp_one_gt_d9]
    have e3 : 2.7^3 ≤ Real.exp 3 := (pow_le_pow_left₀ (by norm_num) e1 3).trans (by simp)
    have e4 : Real.exp (3+1) ≤ Real.exp (512/125) := exp_le_exp.2 (by norm_num)
    rw [Real.exp_add] at e4
    --> e4 : rexp 3 * rexp 1 ≤ rexp (512 / 125)
    norm_num [tt]; /-> ⊢ 7 / 10 * (rexp 3 - 1) + 10 ≤ 7 / 10 * (rexp (512 / 125) - 1) ∧ 35 ≤ 7 / 10 * (rexp (512 / 125) - 1) -/ constructor <;> nlinarith only [e1,e3,e4]
  have far a (ha : a<5) : r b-10≤ r a := by
    rcases lt_trichotomy a b with k|k|k
    --> k : a < b
    · linarith [(g.tri b hb a k).2.2.1,(f7 b hb a k).2.1]
    --> k : a = b
    · subst k; /-> hb : a < 5;  h : tt 65536 ≤ r a  ⊢ r a - 10 ≤ r a -/ linarith
    --> k : b < a
    · linarith [(g.tri a ha b k).2.2.2,(f7 a ha b k).2.1]
  have z a (ha : a ∈ range 5) s := Gz s (r := r a) (by linarith [far a (mem_range.1 ha)])
  --> z : ∀ a ∈ range 5, ∀ (s : ℕ), G s (r a) = 0 ∧ G' s (r a) = 0
  refine ⟨31,by omega,1,0,one_pos,?_,?_,?_⟩
  --> ⊢ 1 ≤ 1 + ∑ a ∈ range 5, Val (ty a) 4 (r a)
  · rw [sum_eq_zero fun a ha => by simp [Val,z a ha]]; /-> ⊢ 1 ≤ 1 + 0 -/ simp
  --> ⊢ 0 ≤ ∑ a ∈ range 5, Val (ty a) (31 + 5) (r a) - se 31 - rho
  · have : ∑ a ∈ range 5, -(ZZ (ty a)/25) ≤ ∑ a ∈ range 5, Val (ty a) (31+5) (r a) := sum_le_sum fun a ha => by
      --> a : ℕ;  ha : a ∈ range 5  ⊢ -(ZZ (ty a) / 25) ≤ Val (ty a) (31 + 5) (r a)
      have u : UU (ty a) (r a)=0 := by simp [UU,z a ha]
      rw [mem_range] at ha
      --> ha : a < 5
      have v : 0≤VV (ty a) 31 (r a) := sum_nonneg fun k hk => mul_nonneg ((f1 _ (ty3 ha)).2.2 k (mem_range.1 hk)) (softCoulomb_nonneg (by positivity) _)
      have : ZZ (ty a)/r a≤ZZ (ty a)/25 := div_le_div_of_nonneg_left (by unfold ZZ; positivity) (by norm_num) (by linarith [far a ha])
      simp only [Val]; /-> ⊢ -(ZZ (ty a) / 25) ≤ UU (ty a) (r a) - ZZ (ty a) / r a + VV (ty a) 31 (r a) -/ linarith
    have e : ∑ a ∈ range 5, -(ZZ (ty a)/25) = -12/25 := by norm_num [sum_range_succ,ZZ,ty]
    linarith
  --> ⊢ ∑ a ∈ range 5, (KK (ty a) (r a) ^ 2 / 2 + ∑ b ∈ range a, KK (ty a) (r a) * KK (ty b) (r b) * c a b) ≤ 1 * 0
  · rw [sum_eq_zero fun a ha => by simp [KK,z a ha]]; /-> ⊢ 0 ≤ 1 * 0 -/ simp
end
end

-- Module UN
def UN.Facts : Prop :=
  (∀ «i» : ℕ, «i» < (6 : ℕ) → ((0 : ℝ) < (Numerics.«W0» «i» «i»))) ∧
  (∀ «i» : ℕ, «i» < (5 : ℕ) → ((0 : ℝ) < (Numerics.«W1» «i» «i»))) ∧
  (∀ «p» : ℕ, «p» < (68 : ℕ) → ((0 : ℝ) < (Numerics.«al» «p»))) ∧
  (∀ «a» : ℕ, «a» < (5 : ℕ) → ((Real.sqrt (∑ «k» ∈ Finset.range (3 : ℕ), … (the rest restates the numerics in Lean)
section

end

-- Module U
section
open QM Numerics Finset Real
noncomputable section
def pt (X : ℕ → ℕ → ℝ) (a : ℕ) : Space := !₂[X a 0,X a 1,X a 2]
lemma pta (X a) (k : Fin 3) : pt X a k=X a k := by fin_cases k <;> rfl
lemma ptd (X Y a b) : ‖pt X a-pt Y b‖=√(∑ k ∈ range 3, (X a k-Y b k)^2) := by simp [EuclideanSpace.norm_eq,pta,sum_range]
lemma site (a : Fin 5) : sites a=pt SS a := by fin_cases a <;> simp [sites,pt,SS]
def bf (p : ℕ) := gto (al p) (pt ce p) (fun _ => 0)
lemma hc0 (p X) : hermiteCoulomb 0 p ![0,0,0] X = boys 0 (p*∑ k, X k^2) := by simp [hermiteCoulomb_zero,Fin.sum_univ_three]
lemma upper (F : UN.Facts) : ∃ R, (∀ a, ‖R a-sites a‖≤0.15) ∧ energyAt R<upv := by
  obtain ⟨w0,w1,ap,geo,en,-⟩ := F
  --> w0 : ∀ i < 6, 0 < W0 i i;  w1 : ∀ i < 5, 0 < W1 i i;  ap : ∀ p < 68, 0 < al p
  --> geo : ∀ a < 5, √(∑ k ∈ range 3, (XX a k - SS a k) ^ 2) ≤ 0.15
  --> en : ∑ a ∈ range 5, ∑ b ∈ range a, ZZ (ty a) * ZZ (ty b) / √(∑ k ∈ range 3, (XX a k - XX b k) ^ 2) + ∑ p ∈ range 68, ∑ q ∈ range 68, (P0 p q + P1 p q) * ((∑ k ∈ range 3, kin p q k) / 2 - ∑ a ∈ range 5, ZZ (ty a) * att p q a) + (∑ p ∈ range 68, ∑ q ∈ range 68, ∑ r ∈ range 68, ∑ s ∈ range 68, ((P0 p q + P1 p q) * (P0 r s + P1 r s) - P0 p s * P0 q r - P1 p s * P1 q r) * eri p q r s) / 2 < upv
  refine ⟨fun a => pt XX a,fun a => by rw [site,ptd]; exact geo a a.2,?_⟩
  --> ⊢ (energyAt fun a => pt XX ↑a) < upv
  change (molecule 11 6 (nucleiOf 5 (fun a => ZZ (ty a)) XX)).groundEnergy<_
  --> ⊢ (molecule 11 6 (nucleiOf 5 (fun a => ZZ (ty a)) XX)).groundEnergy < upv
  have hb : ∀ p<68, Trial (bf p) := fun p h => by have := ap p h; unfold bf; /-> p : ℕ;  h : p < 68;  this : 0 < al p  ⊢ Trial (gto (al p) (pt ce p) fun x => 0) -/ fun_prop (disch := assumption)
  have pp {p q} (h : p<68) (k : q<68) := add_pos (ap p h) (ap q k)
  --> pp : ∀ {p q : ℕ}, p < 68 → q < 68 → 0 < al p + al q
  have hS : ∀ p<68, ∀ q<68, ∫ y, bf p y*bf q y=ov p q := fun p h q k => by
    --> p : ℕ;  h : p < 68;  q : ℕ;  k : q < 68  ⊢ ∫ (y : Space), bf p y * bf q y = ov p q
    simp only [bf,gto_overlap (pp h k),ov,prod_range,pta]
  have o0 := orbitals_of_gramSchmidt (n := 6) (U := U0) hb ov (CC 0) W0 hS (fun j _ i _ => by rw [W0]; try simp only [sum_range]) (fun i p => by rw [U0]; try simp only [sum_range]) w0
  --> o0 : Orbitals 6 (combine 68 bf U0)
  have o1 := orbitals_of_gramSchmidt (n := 5) (U := U1) hb ov (CC 1) W1 hS (fun j _ i _ => by rw [W1]; try simp only [sum_range]) (fun i p => by rw [U1]; try simp only [sum_range]) w1
  --> o1 : Orbitals 5 (combine 68 bf U1)
  obtain ⟨t,p,n⟩ := occupy_spec (N := 11) o0 o1 rfl
  --> t : Trial (occupy 11 6 (combine 68 bf U0) (combine 68 bf U1))
  --> p : Pauli 6 (occupy 11 6 (combine 68 bf U0) (combine 68 bf U1))
  --> n : ∫ (x : Config 11), occupy 11 6 (combine 68 bf U0) (combine 68 bf U1) x ^ 2 = 1
  refine (regular_molecule _ _ _).groundEnergy_lt ((smoothable_pauli 6).admits t p) ?_
  --> ⊢ ….energy (occupy 11 6 (combine 68 bf U0) (combine 68 bf U1)) < upv * ∫ (x : Config 11), occupy 11 6 (combine 68 bf U0) (combine 68 bf U1) x ^ 2
  rw [n,mul_one,← form_self,(elements_molecule _ _ _).density (P := P0) (Q := P1) hb o0 o1 rfl (fun _ _ => rfl) (fun _ _ => rfl),nuclearRepulsion_nucleiOf]
  refine lt_of_eq_of_lt (congrArg₂ (·+·) (congrArg₂ (·+·) rfl ?_) (congrArg (·/(2:ℝ)) ?_)) en
  --> ⊢ ∑ p ∈ range 68, ∑ q ∈ range 68, (P0 p q + P1 p q) * form₁ (fun y => -(List.map (fun n => n.1 / ‖y - n.2‖) …).sum) (bf p) (bf q) = ∑ p ∈ range 68, ∑ q ∈ range 68, (P0 p q + P1 p q) * ((∑ k ∈ range 3, kin p q k) / 2 - ∑ a ∈ range 5, ZZ (ty a) * att p q a)
  all_goals clear en n t p; refine sum_congr rfl fun p hp => sum_congr rfl fun q hq => ?_; rw [mem_range] at hp hq
  --> p : ℕ;  hp : p < 68;  q : ℕ;  hq : q < 68
  --> ⊢ (P0 p q + P1 p q) * form₁ (fun y => -(List.map (fun n => n.1 / ‖y - n.2‖) (nucleiOf 5 (fun a => ZZ (ty a)) XX)).sum) (bf p) (bf q) = (P0 p q + P1 p q) * ((∑ k ∈ range 3, kin p q k) / 2 - ∑ a ∈ range 5, ZZ (ty a) * att p q a)
  · congr 1
    --> ⊢ … = (∑ k ∈ range 3, kin p q k) / 2 - …
    have tp := hb p hp; have tq := hb q hq
    --> tp : Trial (bf p);  tq : Trial (bf q)
    simp only [sum_nucleiOf]
    --> ⊢ form₁ (fun y => -∑ x ∈ range 5, ZZ (ty x) / ‖y - !₂[XX x 0, XX x 1, XX x 2]‖) (bf p) (bf q) = …
    rw [form₁_eq (by fun_prop) tp tq,sub_eq_add_neg]
    --> ⊢ ∑ k, (∫ (x : Space), pd (unit k) (bf p) x * pd (unit k) (bf q) x) / 2 + ∫ (x : Space), (-∑ x_1 ∈ range 5, ZZ (ty x_1) / ‖x - !₂[XX x_1 0, XX x_1 1, XX x_1 2]‖) * (bf p x * bf q x) = (∑ k ∈ range 3, kin p q k) / 2 + -…
    congr 1
    --> ⊢ ∑ k, (∫ (x : Space), pd (unit k) (bf p) x * pd (unit k) (bf q) x) / 2 = (∑ k ∈ range 3, kin p q k) / 2
    · simp only [bf,gto_slopes (pp hp hq),kin,sum_range,prod_range,pta,sum_div,Fin.val_inj]
    --> ⊢ ∫ (x : Space), (-∑ x_1 ∈ range 5, ZZ (ty x_1) / ‖x - !₂[XX x_1 0, XX x_1 1, XX x_1 2]‖) * (bf p x * bf q x) = -∑ a ∈ range 5, ZZ (ty a) * att p q a
    simp only [neg_mul,integral_neg,sum_mul]
    --> ⊢ -∫ (a : Space), ∑ i ∈ range 5, ZZ (ty i) / ‖a - !₂[XX i 0, XX i 1, XX i 2]‖ * (bf p a * bf q a) = …
    rw [integral_finsetSum _ (fun _ _ => by fun_prop)]
    --> ⊢ -∑ i ∈ range 5, ∫ (a : Space), … = …
    refine congrArg _ (sum_congr rfl fun a _ => ?_)
    --> a : ℕ;  x✝ : a ∈ range 5
    --> ⊢ ∫ (a_1 : Space), ZZ (ty a) / ‖a_1 - !₂[XX a 0, XX a 1, XX a 2]‖ * (bf p a_1 * bf q a_1) = ZZ (ty a) * att p q a
    have : att p q a = ∫ x, 1/‖x-pt XX a‖*(bf p x*bf q x) := by
      unfold bf; rw [gto_coulomb (pp hp hq)]
      --> ⊢ att p q a = 2 * π / (al p + al q) * hermiteSum (al p) (pt ce p) (fun x => 0) (al q) (pt ce q) (fun x => 0) fun t => hermiteCoulomb 0 (al p + al q) t (productCentre (al p) (pt ce p) (al q) (pt ce q) - pt XX a)
      simp [hermiteSum,hc0,att,pf,pc,productCentre,pta,prod_range_succ,sum_range_succ,Fin.sum_univ_three,mul_assoc]
    rw [this,← integral_const_mul]; congr 1; ext x; unfold pt; /-> x : Space  ⊢ ZZ (ty a) / ‖x - !₂[XX a 0, XX a 1, XX a 2]‖ * (bf p x * bf q x) = ZZ (ty a) * (1 / ‖x - !₂[XX a 0, XX a 1, XX a 2]‖ * (bf p x * bf q x)) -/ ring
  --> p : ℕ;  hp : p < 68;  q : ℕ;  hq : q < 68
  --> ⊢ ∑ r ∈ range 68, ∑ s ∈ range 68, ((P0 p q + P1 p q) * (P0 r s + P1 r s) - P0 p s * P0 q r - P1 p s * P1 q r) * ∫ (y : Space) (z : Space), (bf p * bf q) y * (bf r * bf s) z / ‖y - z‖ = ∑ r ∈ range 68, ∑ s ∈ range 68, ((P0 p q + P1 p q) * (P0 r s + P1 r s) - P0 p s * P0 q r - P1 p s * P1 q r) * eri p q r s
  · refine sum_congr rfl fun r hr => sum_congr rfl fun s hs => ?_
    --> r : ℕ;  hr : r ∈ range 68;  s : ℕ;  hs : s ∈ range 68
    --> ⊢ ((P0 p q + P1 p q) * (P0 r s + P1 r s) - P0 p s * P0 q r - P1 p s * P1 q r) * ∫ (y : Space) (z : Space), (bf p * bf q) y * (bf r * bf s) z / ‖y - z‖ = ((P0 p q + P1 p q) * (P0 r s + P1 r s) - P0 p s * P0 q r - P1 p s * P1 q r) * eri p q r s
    rw [mem_range] at hr hs
    --> hr : r < 68;  hs : s < 68
    congr 1
    --> ⊢ ∫ (y : Space) (z : Space), (bf p * bf q) y * (bf r * bf s) z / ‖y - z‖ = eri p q r s
    simp only [Pi.mul_apply,bf]; rw [gto_repulsion (pp hp hq) (pp hr hs)]
    simp [hermiteSum,hc0,eri,pf,pc,productCentre,pta,prod_range_succ,sum_range_succ,Fin.sum_univ_three,mul_assoc]
end
end

-- Module L
section
open QM Numerics Finset Real
noncomputable section
lemma trb (a) (R : Space) (hz : 0<zz a) : ∫ x, (Real.exp (-zz a*‖x-R‖)*G (a+3) ‖x-R‖)^2 ≤ 4*π*trc a := by
  unfold trc
  --> ⊢ … ≤ 4 * π * ∑ i ∈ range 48000, c2 a i * (anti (zz a) (tt (i + 1)) - anti (zz a) (tt i))
  generalize zz a=z at *
  --> z : ℝ;  hz : 0 < z
  --> ⊢ ∫ (x : Space), (rexp (-z * ‖x - R‖) * G (a + 3) ‖x - R‖) ^ 2 ≤ 4 * π * ∑ i ∈ range 48000, c2 a i * (anti z (tt (i + 1)) - anti z (tt i))
  have gc := Gc (a+3)
  --> gc : Continuous (G (a + 3))
  rw [(Transforms.radial R (fun r => (Real.exp (-z*r)*G (a+3) r)^2) (by fun_prop)).integral]
  --> ⊢ ∫ (p : ℝ) in Set.Ioi 0, 4 * π * p ^ 2 * (rexp (-z * p) * G (a + 3) p) ^ 2 ≤ …
  rw [setIntegral_eq_of_subset_of_forall_diff_eq_zero (s := Set.Ioc 0 (tt 48000)) measurableSet_Ioi Set.Ioc_subset_Ioi_self (fun r h => by
    --> r : ℝ;  h : r ∈ Set.Ioi 0 \ Set.Ioc 0 (tt 48000)
    --> ⊢ 4 * π * r ^ 2 * (rexp (-z * r) * G (a + 3) r) ^ 2 = 0
    rw [(Gz _ (le_of_not_ge fun k => h.2 ⟨h.1,k⟩)).1]; simp),← intervalIntegral.integral_of_le (ttn _),← tt0,← intervalIntegral.sum_integral_adjacent_intervals (fun _ _ => Continuous.intervalIntegrable (by fun_prop) _ _),mul_sum]
  --> ⊢ ∑ k ∈ range 48000, ∫ (x : ℝ) in tt k..tt (k + 1), 4 * π * x ^ 2 * (rexp (-z * x) * G (a + 3) x) ^ 2 ≤ ∑ i ∈ range 48000, 4 * π * (c2 a i * …)
  refine sum_le_sum fun i _ => ?_
  --> i : ℕ;  x✝ : i ∈ range 48000  ⊢ ∫ (x : ℝ) in tt i..tt (i + 1), … ≤ …
  have d r : HasDerivAt (anti z) (r^2*Real.exp (-z*r)^2) r := by
    have i := hasDerivAt_id' r
    --> x✝ : i✝ ∈ range 48000;  i : HasDerivAt (fun x => x) 1 r
    refine (((i.const_mul (-z)).exp.fun_pow 2).fun_mul ((((i.fun_pow 2).div_const (2*z)).fun_add (i.div_const (2*z^2))).add_const (1/(4*z^3)))).fun_neg.congr_deriv ?_
    --> ⊢ -(↑2 * rexp (-z * r) ^ (2 - 1) * (rexp (-z * r) * (-z * 1)) * (r ^ 2 / (2 * z) + r / (2 * z ^ 2) + 1 / (4 * z ^ 3)) + rexp (-z * r) ^ 2 * (↑2 * r ^ (2 - 1) * 1 / (2 * z) + 1 / (2 * z ^ 2))) = r ^ 2 * rexp (-z * r) ^ 2
    norm_num; field_simp; /-> ⊢ -((z * r * 2 + 1) * 4) + 2 * (z * r * (z * r + 1) * 4 + 2) = z ^ 2 * r ^ 2 * 2 * 4 -/ ring
  rw [← intervalIntegral.integral_eq_sub_of_hasDerivAt (fun r _ => d r) (Continuous.intervalIntegrable (by fun_prop) _ _),← intervalIntegral.integral_const_mul,← intervalIntegral.integral_const_mul]
  --> ⊢ … ≤ ∫ (x : ℝ) in tt i..tt (i + 1), 4 * π * (c2 a i * (x ^ 2 * rexp (-z * x) ^ 2))
  refine intervalIntegral.integral_mono_on_of_le_Ioo (ttm.monotone (by omega)) (Continuous.intervalIntegrable (by fun_prop) _ _) (Continuous.intervalIntegrable (by fun_prop) _ _) fun r h => ?_
  --> r : ℝ;  h : r ∈ Set.Ioo (tt i) (tt (i + 1))
  --> ⊢ 4 * π * r ^ 2 * (rexp (-z * r) * G (a + 3) r) ^ 2 ≤ 4 * π * (c2 a i * (r ^ 2 * rexp (-z * r) ^ 2))
  linarith [mul_le_mul_of_nonneg_left (cb a h.1.le h.2) (show 0≤4*π*r^2*Real.exp (-z*r)^2 by positivity)]
def Near (R : ℕ → Space) := ∀ a<5, ∀ b<a, 1<DD a b ∧ DD a b-0.3≤‖R a-R b‖ ∧ ‖R a-R b‖≤DD a b+0.3
lemma geom {R} (h : Near R) {x} (g : ∀ a, x≠R a) : Geo (fun a => ‖x-R a‖) fun a b => ∑ k, nv (R a) x k*nv (R b) x k := by
  refine ⟨fun a => norm_sub_pos_iff.2 (g a),?_,?_⟩ <;> intro a ha b hb <;> obtain ⟨p,q,s⟩ := h a ha b hb
  --> a : ℕ;  ha : a < 5;  b : ℕ;  hb : b < a;  p : 1 < DD a b;  q : DD a b - 0.3 ≤ ‖R a - R b‖
  --> s : ‖R a - R b‖ ≤ DD a b + 0.3
  --> ⊢ 1 < DD a b ∧ DD a b - 0.3 ≤ ‖x - R a‖ + ‖x - R b‖ ∧ ‖x - R a‖ - ‖x - R b‖ ≤ DD a b + 0.3 ∧ ‖x - R b‖ - ‖x - R a‖ ≤ DD a b + 0.3
  · simp only [← dist_eq_norm] at q s ⊢
    --> q : DD a b - 0.3 ≤ dist (R a) (R b);  s : dist (R a) (R b) ≤ DD a b + 0.3
    --> ⊢ 1 < DD a b ∧ DD a b - 0.3 ≤ dist x (R a) + dist x (R b) ∧ dist x (R a) - dist x (R b) ≤ DD a b + 0.3 ∧ dist x (R b) - dist x (R a) ≤ DD a b + 0.3
    refine ⟨p,?_,?_,?_⟩ <;> linarith [dist_triangle_left (R a) (R b) x,dist_triangle x (R a) (R b),dist_triangle_right x (R a) (R b)]
  --> a : ℕ;  ha : a < 5;  b : ℕ;  hb : b < a;  p : 1 < DD a b;  q : DD a b - 0.3 ≤ ‖R a - R b‖
  --> s : ‖R a - R b‖ ≤ DD a b + 0.3
  --> ⊢ ∑ k, nv (R a) x k * nv (R b) x k ≤ 1 ∧ (∑ k, nv (R a) x k * nv (R b) x k) * (2 * (‖x - R a‖ * ‖x - R b‖)) ≤ ‖x - R a‖ ^ 2 + ‖x - R b‖ ^ 2 - (DD a b - 0.3) ^ 2
  constructor
  --> ⊢ ∑ k, nv (R a) x k * nv (R b) x k ≤ 1
  · have u := nv1 (g a); have v := nv1 (g b)
    --> u : ∑ k, nv (R a) x k ^ 2 = 1;  v : ∑ k, nv (R b) x k ^ 2 = 1
    have w : 0≤∑ k, (nv (R a) x k-nv (R b) x k)^2 := by positivity
    simp only [Fin.sum_univ_three] at u v w ⊢; /-> u : nv (R a) x 0 ^ 2 + nv (R a) x 1 ^ 2 + nv (R a) x 2 ^ 2 = 1;  v : nv (R b) x 0 ^ 2 + nv (R b) x 1 ^ 2 + nv (R b) x 2 ^ 2 = 1;  w : 0 ≤ (nv (R a) x 0 - nv (R b) x 0) ^ 2 + (nv (R a) x 1 - nv (R b) x 1) ^ 2 + (nv (R a) x 2 - nv (R b) x 2) ^ 2  ⊢ nv (R a) x 0 * nv (R b) x 0 + nv (R a) x 1 * nv (R b) x 1 + nv (R a) x 2 * nv (R b) x 2 ≤ 1 -/ linarith
  --> ⊢ (∑ k, nv (R a) x k * nv (R b) x k) * (2 * (‖x - R a‖ * ‖x - R b‖)) ≤ ‖x - R a‖ ^ 2 + ‖x - R b‖ ^ 2 - (DD a b - 0.3) ^ 2
  · rw [nv2 (g a) (g b)]; /-> ⊢ ‖x - R a‖ ^ 2 + ‖x - R b‖ ^ 2 - ‖R a - R b‖ ^ 2 ≤ ‖x - R a‖ ^ 2 + ‖x - R b‖ ^ 2 - (DD a b - 0.3) ^ 2 -/ nlinarith
def BB (R : ℕ → Space) (j : ℕ) (x : Space) := ∑ a ∈ range 5, VV (ty a) j ‖x-R a‖-se j
lemma exB (R) (n : ℕ) : ∃ B : Space → ℝ, Slow B ∧ ∀ x, (∀ j≤ n, BB R j x≤B x) ∧ ∃ j≤ n, B x=BB R j x := by
  have s j : Slow (BB R j) := by
    unfold BB VV
    --> ⊢ Slow fun x => ∑ a ∈ range 5, ∑ k ∈ range 10, qq (ty a) k * softCoulomb (1 / √(ws j + vs k)) ‖x - R a‖ - se j
    exact (Slow.sum _ fun a _ => Slow.sum _ fun k _ => Slow.const_mul (Slow.of_bounded (by fun_prop) _ fun x => abs_softCoulomb_le (by positivity) _) _).sub (Slow.const _)
  induction n with
  --> ⊢ ∃ B, Slow B ∧ ∀ (x : Space), (∀ j ≤ 0, BB R j x ≤ B x) ∧ ∃ j ≤ 0, B x = BB R j x
  | zero => exact ⟨_,s 0,by simp⟩
  | succ n ih =>
    --> ih : ∃ B, Slow B ∧ ∀ (x : Space), (∀ j ≤ n, BB R j x ≤ B x) ∧ ∃ j ≤ n, B x = BB R j x
    --> ⊢ ∃ B, Slow B ∧ ∀ (x : Space), (∀ j ≤ n + 1, BB R j x ≤ B x) ∧ ∃ j ≤ n + 1, B x = BB R j x
    obtain ⟨B,b,h⟩ := ih
    --> B : Space → ℝ;  b : Slow B;  h : ∀ (x : Space), (∀ j ≤ n, BB R j x ≤ B x) ∧ ∃ j ≤ n, B x = BB R j x
    refine ⟨_,b.max (s (n+1)),fun x => ?_⟩
    --> x : Space
    --> ⊢ (∀ j ≤ n + 1, BB R j x ≤ max (B x) (BB R (n + 1) x)) ∧ ∃ j ≤ n + 1, max (B x) (BB R (n + 1) x) = BB R j x
    obtain ⟨p,j,q,e⟩ := h x
    --> p : ∀ j ≤ n, BB R j x ≤ B x;  j : ℕ;  q : j ≤ n;  e : B x = BB R j x
    refine ⟨by grind,?_⟩
    --> ⊢ ∃ j ≤ n + 1, max (B x) (BB R (n + 1) x) = BB R j x
    rcases max_choice (B x) (BB R (n+1) x) with k|k
    --> k : max (B x) (BB R (n + 1) x) = B x
    · exact ⟨j,by omega,k.trans e⟩
    --> k : max (B x) (BB R (n + 1) x) = BB R (n + 1) x
    · exact ⟨_,le_rfl,k⟩
lemma symS (f : ℕ → ℕ → ℝ) (h : ∀ a b, f a b=f b a) (n) : (∑ a ∈ range n, ∑ b ∈ range n, f a b)/2=∑ a ∈ range n, (f a a/2+∑ b ∈ range a, f a b) := by
  induction n with
  --> ⊢ (∑ a ∈ range 0, ∑ b ∈ range 0, f a b) / 2 = ∑ a ∈ range 0, (f a a / 2 + ∑ b ∈ range a, f a b)
  | zero => simp
  | succ n ih =>
    --> ih : (∑ a ∈ range n, ∑ b ∈ range n, f a b) / 2 = ∑ a ∈ range n, (f a a / 2 + ∑ b ∈ range a, f a b)
    --> ⊢ (∑ a ∈ range (n + 1), ∑ b ∈ range (n + 1), f a b) / 2 = ∑ a ∈ range (n + 1), (f a a / 2 + ∑ b ∈ range a, f a b)
    have := sum_congr (rfl : range n=_) fun a _ => h a n
    --> this : ∑ a ∈ range n, f a n = (range n).sum (f n)
    simp only [sum_range_succ,sum_add_distrib] at ih ⊢; /-> ih : (∑ a ∈ range n, ∑ b ∈ range n, f a b) / 2 = ∑ x ∈ range n, f x x / 2 + ∑ x ∈ range n, ∑ b ∈ range x, f x b  ⊢ (∑ x ∈ range n, ∑ b ∈ range n, f x b + ∑ b ∈ range n, f n b + (∑ x ∈ range n, f x n + f n n)) / 2 = ∑ x ∈ range n, f x x / 2 + f n n / 2 + (∑ x ∈ range n, ∑ b ∈ range x, f x b + ∑ b ∈ range n, f n b) -/ linarith
lemma alg (K c U : ℕ → ℝ) (n : ℕ → Fin 3 → ℝ) (d : Fin 3 → ℝ) (u w f V : ℝ) (hn : ∀ a, ∑ k, n a k^2=1) (p : 0<w) (hw : w≤1-∑ a ∈ range 5, c a) (hf : f≤V+∑ a ∈ range 5, U a)
    (q : ∑ a ∈ range 5, (K a^2/2+∑ b ∈ range a, K a*K b*∑ k, n a k*n b k)≤w*f) :
    ∑ a ∈ range 5, (c a*((∑ k, d k^2)/2)-U a*u^2-∑ k, (K a*n a k)*(u*d k))≤(∑ k, d k^2)/2+V*u^2 := by
  have e := symS (fun a b => K a*K b*∑ k, n a k*n b k) (fun a b => by simp only [mul_comm]) 5
  --> e : (∑ a ∈ range 5, ∑ b ∈ range 5, K a * K b * ∑ k, n a k * n b k) / 2 = ∑ a ∈ range 5, ((K a * K a * ∑ k, n a k * n a k) / 2 + ∑ b ∈ range a, K a * K b * ∑ k, n a k * n b k)
  simp only [← sq,hn,mul_one] at e
  --> e : … = ∑ x ∈ range 5, (K x ^ 2 / 2 + ∑ b ∈ range x, K x * K b * ∑ k, n x k * n b k)
  obtain ⟨T,t⟩ : ∃ T : Fin 3 → ℝ, ∀ k, ∑ a ∈ range 5, K a*n a k=T k := ⟨_,fun _ => rfl⟩
  have e2 : ∑ a ∈ range 5, ∑ b ∈ range 5, K a*K b*∑ k, n a k*n b k=∑ k, T k^2 := by
    simp only [← t,Fin.sum_univ_three,sum_range_succ,sum_range_zero]; ring
  rw [← e,e2] at q
  --> q : (∑ k, T k ^ 2) / 2 ≤ w * f
  rw [sum_sub_distrib,sum_sub_distrib,sum_comm]; simp only [← sum_mul,t]
  --> ⊢ (∑ i ∈ range 5, c i) * ((∑ k, d k ^ 2) / 2) - (∑ i ∈ range 5, U i) * u ^ 2 - ∑ x, T x * (u * d x) ≤ (∑ k, d k ^ 2) / 2 + V * u ^ 2
  have : 0≤w*((∑ k, d k^2)/2)+f*u^2+∑ k, T k*(u*d k) := by
    apply nonneg_of_mul_nonneg_right _ p
    --> ⊢ 0 ≤ w * (w * ((∑ k, d k ^ 2) / 2) + f * u ^ 2 + ∑ k, T k * (u * d k))
    have a : 0≤∑ k, (w*d k+T k*u)^2 := by positivity
    have b := mul_le_mul_of_nonneg_right q (sq_nonneg u)
    --> b : (∑ k, T k ^ 2) / 2 * u ^ 2 ≤ w * f * u ^ 2
    simp only [Fin.sum_univ_three] at a b ⊢; /-> a : 0 ≤ (w * d 0 + T 0 * u) ^ 2 + (w * d 1 + T 1 * u) ^ 2 + (w * d 2 + T 2 * u) ^ 2;  b : (T 0 ^ 2 + T 1 ^ 2 + T 2 ^ 2) / 2 * u ^ 2 ≤ w * f * u ^ 2  ⊢ 0 ≤ w * (w * ((d 0 ^ 2 + d 1 ^ 2 + d 2 ^ 2) / 2) + f * u ^ 2 + (T 0 * (u * d 0) + T 1 * (u * d 1) + T 2 * (u * d 2))) -/ linarith only [a,b]
  linarith only [this,mul_le_mul_of_nonneg_right hf (sq_nonneg u),mul_le_mul_of_nonneg_right hw (show 0≤∑ k, d k^2 by positivity)]
lemma oneb (F : LN.Facts) {R} (hR : Near R) {V : Space → ℝ} (hV : Weight V) (h : ∀ x, ∀ j<32, BB R j x-∑ a ∈ range 5, ZZ (ty a)/‖x-R a‖≤V x) (u : Space → ℝ) (hu : Test u) :
    rho*∫ x, u x^2 ≤ form₁ V u u+∑ a ∈ range 5, 3*zz (ty a)^5/(8*π)*(∫ x, (Real.exp (-zz (ty a)*‖x-R a‖)*G (ty a+3) ‖x-R a‖)*u x)^2 := by
  choose! J i l e using fun a (ha : a ∈ range 5) => atom (R a) (F.1 _ (ty3 (mem_range.1 ha))).1 hu (Gt (ty a+3) _) (Gt (ty a) _) (Gs (ty a) _) (Gc _) (Set.countable_range tt) (Gd _) (Gd _)
  --> J : ℕ → Space → ℝ;  i : ∀ a ∈ range 5, Integrable (J a) volume
  --> l : ∀ a ∈ range 5, -(3 * zz (ty a) ^ 5 / (8 * π) * (∫ (x : Space), rexp (-zz (ty a) * ‖x - R a‖) * G (ty a + 3) ‖x - R a‖ * u x) ^ 2) ≤ ∫ (x : Space), J a x
  --> e : ∀ a ∈ range 5, ∀ᵐ (x : Space), J a x = G (ty a + 3) ‖x - R a‖ ^ 2 * (gradSq u x / 2) - (G (ty a + 3) ‖x - R a‖ ^ 2 * (zz (ty a) / ‖x - R a‖ - zz (ty a) ^ 2 / 8) + G' (ty a) ‖x - R a‖ / 2 + G (ty a) ‖x - R a‖ / ‖x - R a‖ - G' (ty a + 3) ‖x - R a‖ ^ 2 / 2) * u x ^ 2 - ∑ k, (G (ty a) ‖x - R a‖ - G (ty a + 3) ‖x - R a‖ * G' (ty a + 3) ‖x - R a‖) * nv (R a) x k * (u x * pd (unit k) u x)
  have : ∫ x, ∑ a ∈ range 5, J a x ≤ ∫ x, gradSq u x/2+(V x-rho)*u x^2 := by
    apply integral_mono_ae (integrable_finsetSum _ i) (by fun_prop)
    --> ⊢ (fun a => ∑ i ∈ range 5, J i a) ≤ᵐ[volume] fun x => gradSq u x / 2 + (V x - rho) * u x ^ 2
    filter_upwards [(Filter.eventually_all_finset _).2 e,ae_all_iff.2 fun a => volume.ae_ne (R a)] with x e n
    --> x : Space
    --> e : ∀ i ∈ range 5, J i x = G (ty i + 3) ‖x - R i‖ ^ 2 * (gradSq u x / 2) - (G (ty i + 3) ‖x - R i‖ ^ 2 * (zz (ty i) / ‖x - R i‖ - zz (ty i) ^ 2 / 8) + G' (ty i) ‖x - R i‖ / 2 + G (ty i) ‖x - R i‖ / ‖x - R i‖ - G' (ty i + 3) ‖x - R i‖ ^ 2 / 2) * u x ^ 2 - ∑ k, (G (ty i) ‖x - R i‖ - G (ty i + 3) ‖x - R i‖ * G' (ty i + 3) ‖x - R i‖) * nv (R i) x k * (u x * pd (unit k) u x)
    --> n : ∀ (i : ℕ), x ≠ R i  ⊢ ∑ i ∈ range 5, J i x ≤ gradSq u x / 2 + (V x - rho) * u x ^ 2
    rw [sum_congr rfl e]
    --> ⊢ ∑ x_1 ∈ range 5, (G (ty x_1 + 3) ‖x - R x_1‖ ^ 2 * (gradSq u x / 2) - (G (ty x_1 + 3) ‖x - R x_1‖ ^ 2 * (zz (ty x_1) / ‖x - R x_1‖ - zz (ty x_1) ^ 2 / 8) + G' (ty x_1) ‖x - R x_1‖ / 2 + G (ty x_1) ‖x - R x_1‖ / ‖x - R x_1‖ - G' (ty x_1 + 3) ‖x - R x_1‖ ^ 2 / 2) * u x ^ 2 - ∑ k, (G (ty x_1) ‖x - R x_1‖ - G (ty x_1 + 3) ‖x - R x_1‖ * G' (ty x_1 + 3) ‖x - R x_1‖) * nv (R x_1) x k * (u x * pd (unit k) u x)) ≤ …
    obtain ⟨j,hj,w,f,p,hw,hf,q⟩ := good F (geom hR n)
    --> j : ℕ;  hj : j < 32;  w f : ℝ;  p : 0 < w
    --> hw : w ≤ 1 + ∑ a ∈ range 5, Val (ty a) 4 ((fun a => ‖x - R a‖) a)
    --> hf : f ≤ ∑ a ∈ range 5, Val (ty a) (j + 5) ((fun a => ‖x - R a‖) a) - se j - rho
    --> q : ∑ a ∈ range 5, (KK (ty a) ((fun a => ‖x - R a‖) a) ^ 2 / 2 + ∑ b ∈ range a, KK (ty a) ((fun a => ‖x - R a‖) a) * KK (ty b) ((fun a => ‖x - R a‖) b) * (fun a b => ∑ k, nv (R a) x k * nv (R b) x k) a b) ≤ w * f
    refine alg (fun a => KK (ty a) ‖x-R a‖) (fun a => G (ty a+3) ‖x-R a‖^2) (fun a => UU (ty a) ‖x-R a‖) (fun a => nv (R a) x) (fun k => pd (unit k) u x) (u x) w f (V x-rho) (fun a => nv1 (n a)) p ?_ ?_ q
    --> ⊢ w ≤ 1 - ∑ a ∈ range 5, G (ty a + 3) ‖x - R a‖ ^ 2
    · simp only [Val,sum_neg_distrib] at hw; /-> hw : w ≤ 1 + -∑ x_1 ∈ range 5, G (ty x_1 + 3) ‖x - R x_1‖ ^ 2 -/ linarith only [hw]
    --> ⊢ f ≤ V x - rho + ∑ a ∈ range 5, UU (ty a) ‖x - R a‖
    · have := h x j hj
      --> this : BB R j x - ∑ a ∈ range 5, ZZ (ty a) / ‖x - R a‖ ≤ V x
      simp only [Val,BB,sum_add_distrib,sum_sub_distrib] at hf this; /-> this : ∑ a ∈ range 5, VV (ty a) j ‖x - R a‖ - se j - ∑ a ∈ range 5, ZZ (ty a) / ‖x - R a‖ ≤ V x;  hf : f ≤ ∑ x_1 ∈ range 5, UU (ty x_1) ‖x - R x_1‖ - ∑ x_1 ∈ range 5, ZZ (ty x_1) / ‖x - R x_1‖ + ∑ x_1 ∈ range 5, VV (ty x_1) j ‖x - R x_1‖ - se j - rho -/ linarith only [hf,this]
  simp only [sub_mul] at this
  --> this : ∫ (x : Space), ∑ a ∈ range 5, J a x ≤ ∫ (x : Space), gradSq u x / 2 + (V x * u x ^ 2 - rho * u x ^ 2)
  rw [integral_finsetSum _ i,integral_add (by fun_prop) (by fun_prop),integral_sub (by fun_prop) (by fun_prop),integral_div,integral_const_mul] at this
  --> this : ∑ i ∈ range 5, ∫ (a : Space), J i a ∂volume ≤ (∫ (a : Space), gradSq u a) / 2 + ((∫ (a : Space), V a * u a ^ 2) - rho * ∫ (a : Space), u a ^ 2)
  have s := sum_le_sum l
  --> s : ∑ i ∈ range 5, -(3 * zz (ty i) ^ 5 / (8 * π) * (∫ (x : Space), rexp (-zz (ty i) * ‖x - R i‖) * G (ty i + 3) ‖x - R i‖ * u x) ^ 2) ≤ ∑ i ∈ range 5, ∫ (x : Space), J i x
  rw [sum_neg_distrib] at s
  --> s : -∑ x ∈ range 5, 3 * zz (ty x) ^ 5 / (8 * π) * (∫ (x_1 : Space), rexp (-zz (ty x) * ‖x_1 - R x‖) * G (ty x + 3) ‖x_1 - R x‖ * u x_1) ^ 2 ≤ ∑ i ∈ range 5, ∫ (x : Space), J i x
  rw [form₁_self hV hu.trial]; /-> ⊢ rho * ∫ (x : Space), u x ^ 2 ≤ ((∫ (x : Space), gradSq u x) / 2 + ∫ (x : Space), V x * u x ^ 2) + … -/ linarith only [s,this]
def cl (a b : ℕ) (r : ℝ) := ∑ k ∈ range 10, ∑ l ∈ range 10, qq (ty a) k*softCoulomb (1/√(vs k+vs l)) r*qq (ty b) l
def CL (R : ℕ → Space) := ∑ a ∈ range 5, (cl a a ‖R a-R a‖/2+∑ b ∈ range a, cl a b ‖R a-R b‖)
lemma ons (F : LN.Facts) (R) (x : Config 11) (h : ∀ i j, i≠j → x i≠x j) (j : Fin 11 → ℕ) (hj : ∀ i, j i≤31) : ∑ i, BB R (j i) (x i)-CL R ≤ ∑ i, ∑ k ∈ Iio i, 1/‖x i-x k‖ := by
  have o := onsager_clouds x (w := fun i => ws (j i)) (fun i => F.2.2.1 _ (Nat.lt_succ_of_le (hj i))) (range 5 ×ˢ range 10) (fun p => qq (ty p.1) p.2) (fun p => R p.1) (v := fun p => vs p.2) (fun p hp => F.2.1 _ (mem_range.1 (mem_product.1 hp).2))
  --> o : ∑ i, (∑ a ∈ range 5 ×ˢ range 10, qq (ty a.1) a.2 * softCoulomb (1 / √(ws (j i) + vs a.2)) ‖x i - R a.1‖ - 1 / √(2 * π * ws (j i))) - (∑ a ∈ range 5 ×ˢ range 10, ∑ b ∈ range 5 ×ˢ range 10, qq (ty a.1) a.2 * softCoulomb (1 / √(vs a.2 + vs b.2)) ‖R a.1 - R b.1‖ * qq (ty b.1) b.2) / 2 ≤ ∑ i, ∑ j_1 < i, softCoulomb (1 / √(ws (j i) + ws (j j_1))) ‖x i - x j_1‖
  refine le_trans (le_of_eq ?_) (o.trans (sum_le_sum fun i _ => sum_le_sum fun k hk => softCoulomb_le _ (norm_sub_pos_iff.2 (h _ _ (mem_Iio.1 hk).ne'))))
  --> ⊢ ∑ i, BB R (j i) (x i) - CL R = ∑ i, (∑ a ∈ range 5 ×ˢ range 10, qq (ty a.1) a.2 * softCoulomb (1 / √(ws (j i) + vs a.2)) ‖x i - R a.1‖ - 1 / √(2 * π * ws (j i))) - (∑ a ∈ range 5 ×ˢ range 10, ∑ b ∈ range 5 ×ˢ range 10, qq (ty a.1) a.2 * softCoulomb (1 / √(vs a.2 + vs b.2)) ‖R a.1 - R b.1‖ * qq (ty b.1) b.2) / 2
  rw [CL,← symS (fun a b => cl a b ‖R a-R b‖)]
  --> ⊢ ∑ i, BB R (j i) (x i) - (∑ a ∈ range 5, ∑ b ∈ range 5, cl a b ‖R a - R b‖) / 2 = …
  · simp only [sum_product,BB,VV,se,cl]
    exact congrArg (fun t : ℝ => _-t/2) (sum_congr rfl fun a _ => sum_comm)
  --> ⊢ ∀ (a b : ℕ), cl a b ‖R a - R b‖ = cl b a ‖R b - R a‖
  intro a b; unfold cl; rw [sum_comm,norm_sub_rev]
  --> a b : ℕ
  --> ⊢ ∑ y ∈ range 10, ∑ x ∈ range 10, qq (ty a) x * softCoulomb (1 / √(vs x + vs y)) ‖R b - R a‖ * qq (ty b) y = ∑ k ∈ range 10, ∑ l ∈ range 10, qq (ty b) k * softCoulomb (1 / √(vs k + vs l)) ‖R b - R a‖ * qq (ty a) l
  refine sum_congr rfl fun k _ => sum_congr rfl fun l _ => ?_
  --> k : ℕ;  x✝¹ : k ∈ range 10;  l : ℕ;  x✝ : l ∈ range 10
  --> ⊢ qq (ty a) l * softCoulomb (1 / √(vs l + vs k)) ‖R b - R a‖ * qq (ty b) k = …
  rw [add_comm]; /-> ⊢ qq (ty a) l * … * qq (ty b) k = qq (ty b) k * softCoulomb (1 / √(vs k + vs l)) ‖R b - R a‖ * qq (ty a) l -/ ring
lemma pairb (F : LN.Facts) {R} (hR : Near R) {a b} (ha : a<5) (hb : b<a) : ep a b ≤ ZZ (ty a)*ZZ (ty b)/‖R a-R b‖-cl a b ‖R a-R b‖ := by
  obtain ⟨p,q,s⟩ := hR a ha b hb
  --> p : 1 < DD a b;  q : DD a b - 0.3 ≤ ‖R a - R b‖;  s : ‖R a - R b‖ ≤ DD a b + 0.3
  generalize ‖R a-R b‖=d at *
  --> d : ℝ;  q : DD a b - 0.3 ≤ d;  s : d ≤ DD a b + 0.3  ⊢ ep a b ≤ ZZ (ty a) * ZZ (ty b) / d - cl a b d
  obtain ⟨i,l,u⟩ : ∃ i : ℕ, i≤(d-DD a b+0.3)*5000 ∧ (d-DD a b+0.3)*5000< i+1 := ⟨_,Nat.floor_le (by linarith),Nat.lt_floor_add_one _⟩
  have hi : (i:ℝ)<3001 := by linarith
  have z : 0<DD a b-0.3+(i:ℝ)/5000 := by linarith [i.cast_nonneg (α := ℝ)]
  refine ((F.2.2.2.2.2.2.1 a ha b hb).2.2 i (by exact_mod_cast hi)).trans (sub_le_sub (div_le_div_of_nonneg_left (by unfold ZZ; positivity) (by linarith) (by linarith)) (sum_le_sum fun k hk => sum_le_sum fun m hm => ?_))
  --> k : ℕ;  hk : k ∈ range 10;  m : ℕ;  hm : m ∈ range 10
  --> ⊢ qq (ty a) k * softCoulomb (1 / √(vs k + vs m)) d * qq (ty b) m ≤ qq (ty a) k * sof (vs k + vs m) (DD a b - 0.3 + ↑i / 5000) * qq (ty b) m
  rw [sofe _ z]
  --> ⊢ … ≤ qq (ty a) k * softCoulomb (1 / √(vs k + vs m)) (DD a b - 0.3 + ↑i / 5000) * qq (ty b) m
  exact mul_le_mul_of_nonneg_right (mul_le_mul_of_nonneg_left (sanT _ z.le (by linarith)) ((F.1 _ (ty3 ha)).2.2 k (mem_range.1 hk))) ((F.1 _ (ty3 (hb.trans ha))).2.2 m (mem_range.1 hm))
lemma lowX (F : LN.Facts) (X) (hR : Near (pt X)) : lowv ≤ (molecule 11 6 (nucleiOf 5 (fun a => ZZ (ty a)) X)).groundEnergy := by
  have reg := regular_molecule 11 6 (nucleiOf 5 (fun a => ZZ (ty a)) X)
  --> reg : Regular (molecule 11 6 (nucleiOf 5 (fun a => ZZ (ty a)) X))
  rw [reg.le_groundEnergy_iff_states]
  --> ⊢ ∀ (ψ : (Fin 11 → Space) → ℝ), ….IsState ψ → lowv ≤ (molecule 11 6 (nucleiOf 5 (fun a => ZZ (ty a)) X)).energy ψ
  rintro ψ ⟨s,c,P,n⟩
  --> ψ : (Fin 11 → Space) → ℝ;  s : ContDiff ℝ (↑⊤) ψ;  c : HasCompactSupport ψ
  --> P : (molecule 11 6 (nucleiOf 5 (fun a => ZZ (ty a)) X)).Allowed ψ
  --> n : ∫ (x : Fin 11 → Space), ψ x ^ 2 = 1
  have t : Test ψ := ⟨s,c⟩
  obtain ⟨B,sb,hB⟩ := exB (pt X) 31
  --> B : Space → ℝ;  sb : Slow B
  --> hB : ∀ (x : Space), (∀ j ≤ 31, BB (pt X) j x ≤ B x) ∧ ∃ j ≤ 31, B x = BB (pt X) j x
  obtain ⟨V,eV⟩ : ∃ V : Space → ℝ, V=fun x => B x-∑ a ∈ range 5, ZZ (ty a)/‖x-pt X a‖ := ⟨_,rfl⟩
  have hV : Weight V := by have := sb.weight; rw [eV]; /-> this : Weight B  ⊢ Weight fun x => B x - ∑ a ∈ range 5, ZZ (ty a) / ‖x - pt X a‖ -/ fun_prop
  have z a (ha : a ∈ range 5) := (F.1 _ (ty3 (mem_range.1 ha))).1
  --> z : ∀ a ∈ range 5, 0 < zz (ty a)
  have wp a (ha : a ∈ range 5) : 0≤3*zz (ty a)^5/(8*π) := by have := z a ha; /-> this : 0 < zz (ty a) -/ positivity
  have ra (z : ℝ) (h : 0<z) (R : Space) (p : Space → ℝ) (hp : Tempered p) : Rapid fun x => Real.exp (-z*‖x-R‖)*p x := Trial.rapid (by fun_prop (disch := positivity))
  have f s := filling_squares (up := 6) s (by omega) P t hV (fun a ha => ra _ (z a ha) (pt X a) _ (Gt (ty a+3) (pt X a))) wp (oneb F hR hV fun x j hj => by rw [eV]; /-> s : ℕ;  x : Space;  j : ℕ;  hj : j < 32  ⊢ BB (pt X) j x - ∑ a ∈ range 5, ZZ (ty a) / ‖x - pt X a‖ ≤ (fun x => B x - ∑ a ∈ range 5, ZZ (ty a) / ‖x - pt X a‖) x -/ exact sub_le_sub_right ((hB x).1 j (by omega)) _)
  --> f : ∀ (s : ℕ), (↑(spinCount 11 6 s) * rho - ∑ a ∈ range 5, 3 * zz (ty a) ^ 5 / (8 * π) * ∫ (y : Space), (rexp (-zz (ty a) * ‖y - pt X a‖) * G (ty a + 3) ‖y - pt X a‖) ^ 2) * ∫ (x : Config 11), ψ x ^ 2 ≤ ∑ i with spin 6 i = s, ((∫ (x : Config 11), gradSqOf i ψ x) / 2 + ∫ (x : Config 11), V (x i) * ψ x ^ 2)
  have f2 := add_spins (f 0) (f 1)
  rw [n,show spinCount 11 6 0=6 from rfl,show spinCount 11 6 1=5 from rfl,sum_add_distrib] at f2
  --> f2 : (↑6 * rho - ∑ a ∈ range 5, 3 * zz (ty a) ^ 5 / (8 * π) * ∫ (y : Space), (rexp (-zz (ty a) * ‖y - pt X a‖) * G (ty a + 3) ‖y - pt X a‖) ^ 2) * 1 + (↑5 * rho - ∑ a ∈ range 5, 3 * zz (ty a) ^ 5 / (8 * π) * ∫ (y : Space), (rexp (-zz (ty a) * ‖y - pt X a‖) * G (ty a + 3) ‖y - pt X a‖) ^ 2) * 1 ≤ ∑ x, (∫ (x_1 : Config 11), gradSqOf x ψ x_1) / 2 + ∑ x, ∫ (x_1 : Config 11), V (x_1 x) * ψ x_1 ^ 2
  simp only [Nat.cast_ofNat] at f2
  --> f2 : (6 * rho - …) * 1 + (5 * rho - …) * 1 ≤ …
  have tb := sum_le_sum fun a ha => mul_le_mul_of_nonneg_left (trb (ty a) (pt X a) (z a ha)) (wp a ha)
  --> tb : ∑ i ∈ range 5, 3 * zz (ty i) ^ 5 / (8 * π) * ∫ (x : Space), (rexp (-zz (ty i) * ‖x - pt X i‖) * G (ty i + 3) ‖x - pt X i‖) ^ 2 ≤ ∑ i ∈ range 5, 3 * zz (ty i) ^ 5 / (8 * π) * (4 * π * trc (ty i))
  have pb := sum_le_sum fun a (ha : a ∈ range 5) => sum_le_sum fun b (hb : b ∈ range a) => pairb F hR (mem_range.1 ha) (mem_range.1 hb)
  --> pb : ∑ i ∈ range 5, ∑ i_1 ∈ range i, ep i i_1 ≤ ∑ i ∈ range 5, ∑ i_1 ∈ range i, (ZZ (ty i) * ZZ (ty i_1) / ‖pt X i - pt X i_1‖ - cl i i_1 ‖pt X i - pt X i_1‖)
  obtain ⟨E,eE⟩ : ∃ E, E=∑ a ∈ range 5, ∑ b ∈ range a, ZZ (ty a)*ZZ (ty b)/‖pt X a-pt X b‖-CL (pt X) := ⟨_,rfl⟩
  have ww := reg.weight
  --> ww : Weight (molecule 11 6 (nucleiOf 5 (fun a => ZZ (ty a)) X)).potential
  have iv i : Integrable fun x : Config 11 => V (x i)*ψ x^2 := by fun_prop
  have m : ∫ x, (∑ i, V (x i)*ψ x^2)+E*ψ x^2 ≤ ∫ x, (molecule 11 6 (nucleiOf 5 (fun a => ZZ (ty a)) X)).potential x*ψ x^2 := by
    apply integral_mono_ae (by fun_prop) (by fun_prop)
    --> ⊢ (fun x => …) ≤ᵐ[volume] fun x => …
    filter_upwards [ae_distinct] with x hx
    --> x : Fin 11 → Space;  hx : ∀ (i j : Fin 11), i ≠ j → x i ≠ x j
    --> ⊢ ∑ i, V (x i) * ψ x ^ 2 + E * ψ x ^ 2 ≤ (molecule 11 6 (nucleiOf 5 (fun a => ZZ (ty a)) X)).potential x * ψ x ^ 2
    rw [← sum_mul,← add_mul]; refine mul_le_mul_of_nonneg_right ?_ (sq_nonneg _)
    --> ⊢ ∑ i, V (x i) + E ≤ (molecule 11 6 (nucleiOf 5 (fun a => ZZ (ty a)) X)).potential x
    choose j hj e using fun i => (hB (x i)).2
    --> j : Fin 11 → ℕ;  hj : ∀ (i : Fin 11), j i ≤ 31;  e : ∀ (i : Fin 11), B (x i) = BB (pt X) (j i) (x i)
    have o := ons F (pt X) x hx j hj
    --> o : ∑ i, BB (pt X) (j i) (x i) - CL (pt X) ≤ ∑ i, ∑ k < i, 1 / ‖x i - x k‖
    simp only [← e] at o
    --> o : ∑ x_1, B (x x_1) - CL (pt X) ≤ ∑ i, ∑ k < i, 1 / ‖x i - x k‖
    simp only [molecule,coulomb,sum_nucleiOf,nuclearRepulsion_nucleiOf,eV,eE,ptd,sum_sub_distrib]
    --> ⊢ ∑ x_1, B (x x_1) - ∑ x_1, ∑ a ∈ range 5, ZZ (ty a) / ‖x x_1 - pt X a‖ + (∑ x ∈ range 5, ∑ x_1 ∈ range x, ZZ (ty x) * ZZ (ty x_1) / √(∑ k ∈ range 3, (X x k - X x_1 k) ^ 2) - CL (pt X)) ≤ ∑ x_1, ∑ j < x_1, 1 / ‖x x_1 - x j‖ - ∑ x_1, ∑ x_2 ∈ range 5, ZZ (ty x_2) / ‖x x_1 - !₂[X x_2 0, X x_2 1, X x_2 2]‖ + ∑ x ∈ range 5, ∑ x_1 ∈ range x, ZZ (ty x) * ZZ (ty x_1) / √(∑ k ∈ range 3, (X x k - X x_1 k) ^ 2)
    simp only [pt]; /-> ⊢ ∑ x_1, B (x x_1) - ∑ x_1, ∑ a ∈ range 5, ZZ (ty a) / ‖x x_1 - !₂[X a 0, X a 1, X a 2]‖ + … ≤ … -/ linarith only [o]
  rw [integral_add (by fun_prop) (by fun_prop),integral_finsetSum _ fun i _ => iv i,integral_const_mul,n] at m
  --> m : (∑ i, ∫ (a : Config 11), V (a i) * ψ a ^ 2) + E * 1 ≤ …
  rw [energy_eq ww t.trial]
  --> ⊢ lowv ≤ ∑ i, (∫ (x : Config 11), gradSqOf i ψ x) / (2 * ….mass i) + ∫ (x : Fin 11 → Space), (molecule 11 6 (nucleiOf 5 (fun a => ZZ (ty a)) X)).potential x * ψ x ^ 2
  simp only [show ∀ l i, (molecule 11 6 l).mass i=1 from fun _ _ => rfl,mul_one]
  --> ⊢ lowv ≤ ∑ x, (∫ (x_1 : Config 11), gradSqOf x ψ x_1) / 2 + …
  have fin := F.2.2.2.2.2.2.2.1
  --> fin : lowv ≤ 11 * rho + ∑ a ∈ range 5, (∑ b ∈ range a, ep a b - (∑ k ∈ range 10, ∑ l ∈ range 10, qq (ty a) k * (2 * (1 / √(vs k + vs l)) / √π) * qq (ty a) l) / 2) - 2 * ∑ a ∈ range 5, 3 * zz (ty a) ^ 5 / (8 * π) * (4 * π * trc (ty a))
  have c0 a := cl.eq_1 a a 0
  --> c0 : ∀ (a : ℕ), cl a a 0 = ∑ k ∈ range 10, ∑ l ∈ range 10, qq (ty a) k * softCoulomb (1 / √(vs k + vs l)) 0 * qq (ty a) l
  simp only [softCoulomb_zero] at c0
  --> c0 : ∀ (a : ℕ), cl a a 0 = ∑ x ∈ range 10, ∑ x_1 ∈ range 10, qq (ty a) x * (2 * (1 / √(vs x + vs x_1)) / √π) * qq (ty a) x_1
  simp only [CL,sub_self,norm_zero,c0,sum_add_distrib] at eE
  --> eE : E = … - (∑ x ∈ range 5, (∑ x_1 ∈ range 10, ∑ x_2 ∈ range 10, qq (ty x) x_1 * (2 * (1 / √(vs x_1 + vs x_2)) / √π) * qq (ty x) x_2) / 2 + ∑ x ∈ range 5, ∑ b ∈ range x, cl x b ‖pt X x - pt X b‖)
  simp only [sum_sub_distrib] at fin pb
  --> fin : lowv ≤ 11 * rho + (∑ x ∈ range 5, ∑ b ∈ range x, ep x b - ∑ x ∈ range 5, (∑ k ∈ range 10, ∑ l ∈ range 10, qq (ty x) k * (2 * (1 / √(vs k + vs l)) / √π) * qq (ty x) l) / 2) - …
  --> pb : … ≤ ∑ x ∈ range 5, ∑ x_1 ∈ range x, ZZ (ty x) * ZZ (ty x_1) / ‖pt X x - pt X x_1‖ - ∑ x ∈ range 5, ∑ x_1 ∈ range x, cl x x_1 ‖pt X x - pt X x_1‖
  linarith only [fin,pb,eE,m,tb,f2]
lemma lower (F : LN.Facts) (R : Fin 5 → Space) (h : ∀ a, ‖R a-sites a‖≤0.15) : lowv≤energyAt R := by
  obtain ⟨X,rfl⟩ : ∃ X, R=fun a : Fin 5 => pt X a := ⟨fun a k => R (Fin.ofNat 5 a) (Fin.ofNat 3 k),by ext a k; /-> a : Fin 5;  k : Fin 3  ⊢ (R a).ofLp k = (pt (fun a k => (R (Fin.ofNat 5 a)).ofLp (Fin.ofNat 3 k)) ↑a).ofLp k -/ simp [pta]⟩
  --> ⊢ lowv ≤ energyAt fun a => pt X ↑a
  refine lowX F X fun a ha b hb => ⟨(F.2.2.2.2.2.2.1 a ha b hb).1,?_⟩
  --> a : ℕ;  ha : a < 5;  b : ℕ;  hb : b < a
  --> ⊢ DD a b - 0.3 ≤ ‖pt X a - pt X b‖ ∧ ‖pt X a - pt X b‖ ≤ DD a b + 0.3
  have p := h ⟨a,ha⟩; have q := h ⟨b,by omega⟩
  --> p : ‖(fun a => pt X ↑a) ⟨a, ha⟩ - sites ⟨a, ha⟩‖ ≤ 0.15
  --> q : ‖(fun a => pt X ↑a) ⟨b, ⋯⟩ - sites ⟨b, ⋯⟩‖ ≤ 0.15
  rw [DD,if_neg hb.ne',← ptd]
  --> ⊢ ‖pt SS a - pt SS b‖ - 0.3 ≤ ‖pt X a - pt X b‖ ∧ ‖pt X a - pt X b‖ ≤ ‖pt SS a - pt SS b‖ + 0.3
  simp only [site,← dist_eq_norm] at p q ⊢
  --> p : dist (pt X a) (pt SS a) ≤ 0.15;  q : dist (pt X b) (pt SS b) ≤ 0.15
  --> ⊢ dist (pt SS a) (pt SS b) - 0.3 ≤ dist (pt X a) (pt X b) ∧ dist (pt X a) (pt X b) ≤ dist (pt SS a) (pt SS b) + 0.3
  have := dist_dist_dist_le (pt X a) (pt X b) (pt SS a) (pt SS b)
  --> this : dist (dist (pt X a) (pt X b)) (dist (pt SS a) (pt SS b)) ≤ dist (pt X a) (pt SS a) + dist (pt X b) (pt SS b)
  rw [Real.dist_eq,abs_le] at this
  --> this : -(dist (pt X a) (pt SS a) + dist (pt X b) (pt SS b)) ≤ dist (pt X a) (pt X b) - dist (pt SS a) (pt SS b) ∧ dist (pt X a) (pt X b) - dist (pt SS a) (pt SS b) ≤ …
  constructor <;> linarith [this.1,this.2]
end
end

-- Module Main
def Main.Facts : Prop :=
  (((-(37.9113 : ℝ)) ≤ (Numerics.«lowv»)) ∧ ((Numerics.«upv») ≤ (-(30.5031 : ℝ)))) ∧
  True
theorem Facts.LN (h : _root_.Facts) : LN.Facts := …  -- left out, as it's much like another proof
theorem Facts.UN (h : _root_.Facts) : UN.Facts := …  -- left out, as it's much like another proof
theorem Facts.Main (h : _root_.Facts) : Main.Facts :=
  ⟨h.2.2.2.2.2.2.2.2.2.2.2.2.2.1, trivial⟩
section
theorem main : Facts → Claim (-37.9113) ∧ ¬Claim (-30.5031) := by
  intro h
  --> h : Facts
  obtain ⟨R,g,u⟩ := upper h.UN
  --> R : Fin 5 → Space;  g : ∀ (a : Fin 5), ‖R a - sites a‖ ≤ 0.15;  u : energyAt R < Numerics.upv
  obtain ⟨a,b⟩ := h.Main.1
  --> a : -37.9113 ≤ Numerics.lowv;  b : Numerics.upv ≤ -30.5031
  have l : ∀ e ∈ energyAt '' {R | ∀ a, ‖R a-sites a‖≤0.15}, Numerics.lowv ≤ e := by
    rintro _ ⟨R,g,rfl⟩; /-> g✝ : ∀ (a : Fin 5), ‖R✝ a - sites a‖ ≤ 0.15;  u : energyAt R✝ < Numerics.upv;  g : R ∈ {R | ∀ (a : Fin 5), ‖R a - sites a‖ ≤ 0.15}  ⊢ Numerics.lowv ≤ energyAt R -/ exact lower h.LN R g
  exact ⟨a.trans (le_csInf ⟨_,R,g,rfl⟩ l),not_le.2 (((csInf_le ⟨_,l⟩ ⟨R,g,rfl⟩).trans_lt u).trans_le b)⟩
end
```
